# BNH₅⁺ with bosons: bounds proved in Lean

## Problem

I want rigorous lower and upper bounds on the lowest energy, in hartree, that the following system would have if its 16 electrons were spinless bosons of the same mass and charge: the ion BNH₅⁺ (SMILES B[NH3+]). The lowest energy is the infimum of the spectrum, whether or not the particles stay together. The nuclei are fixed. The Hamiltonian is the nonrelativistic Coulomb one for point charges, with no other interaction. Energies include the repulsion of the fixed nuclei. The Lean file below gives their positions in bohr, and the masses in electron masses.

## Result

The exact value is between -175.51473 and -135.54214. The bounds differ by 23% of the size of the lower one.

## The claim in Lean 4

```lean
import Mathlib

open MeasureTheory

abbrev Space := EuclideanSpace ℝ (Fin 3)

/-- `N` quantum particles: their masses, their potential energy, and a condition on their wave function. -/
structure Particles (N : ℕ) where
  mass : Fin N → ℝ
  potential : (Fin N → Space) → ℝ
  Allowed : ((Fin N → Space) → ℝ) → Prop

def Particles.IsState {N : ℕ} (S : Particles N) (ψ : (Fin N → Space) → ℝ) : Prop :=
  ContDiff ℝ (⊤ : ℕ∞) ψ ∧ HasCompactSupport ψ ∧ S.Allowed ψ ∧ ∫ x, ψ x ^ 2 = 1

noncomputable def kinetic {N : ℕ} (mass : Fin N → ℝ) (ψ : (Fin N → Space) → ℝ)
    (x : Fin N → Space) : ℝ :=
  ∑ i, ∑ k, fderiv ℝ ψ x (Pi.single i (EuclideanSpace.single k 1)) ^ 2 / (2 * mass i)

noncomputable def Particles.energy {N : ℕ} (S : Particles N) (ψ : (Fin N → Space) → ℝ) : ℝ :=
  ∫ x, (kinetic S.mass ψ x + S.potential x * ψ x ^ 2)

noncomputable def Particles.groundEnergy {N : ℕ} (S : Particles N) : ℝ :=
  sInf (S.energy '' {ψ | S.IsState ψ})

/-- The Pauli principle for electrons, of which the first `up` have spin up and the rest spin down. -/
def Pauli {N : ℕ} (up : ℕ) (ψ : (Fin N → Space) → ℝ) : Prop :=
  ∀ i j : Fin N, i ≠ j → (i.val < up ↔ j.val < up) → ∀ x, ψ (x ∘ Equiv.swap i j) = -ψ x

/-- The Coulomb energy of electrons at `x`, among nuclei given as (charge, position). -/
noncomputable def coulomb {N : ℕ} (nuclei : List (ℝ × Space)) (x : Fin N → Space) : ℝ :=
  ∑ i, ((∑ j ∈ Finset.Iio i, 1 / ‖x i - x j‖) - (nuclei.map fun n => n.1 / ‖x i - n.2‖).sum)

/-- The Coulomb repulsion of the nuclei, with each pair counted once. -/
noncomputable def nuclearRepulsion : List (ℝ × Space) → ℝ
  | [] => 0
  | n :: rest => (rest.map fun m => n.1 * m.1 / ‖n.2 - m.2‖).sum + nuclearRepulsion rest

/-- `N` electrons, `up` of them with spin up, among fixed nuclei. -/
noncomputable def molecule (N up : ℕ) (nuclei : List (ℝ × Space)) : Particles N where
  mass _ := 1
  potential x := coulomb nuclei x + nuclearRepulsion nuclei
  Allowed := Pauli up

/-- The same particles, with a further condition on their wave function. -/
def Particles.restrict {N : ℕ} (S : Particles N) (P : ((Fin N → Space) → ℝ) → Prop) : Particles N :=
  { S with Allowed := fun ψ => S.Allowed ψ ∧ P ψ }

/-- The same particles, with `V` added to their potential energy. -/
def Particles.perturb {N : ℕ} (S : Particles N) (V : (Fin N → Space) → ℝ) : Particles N :=
  { S with potential := fun x => S.potential x + V x }

/-- The energy levels, by the min-max principle. They are counted from 0, with multiplicity. -/
noncomputable def Particles.level {N : ℕ} (S : Particles N) (k : ℕ) : ℝ :=
  sInf {E | ∃ ψ : Fin (k + 1) → (Fin N → Space) → ℝ, ∀ c : Fin (k + 1) → ℝ, ∑ a, c a ^ 2 = 1 →
    S.IsState (∑ a, c a • ψ a) ∧ S.energy (∑ a, c a • ψ a) ≤ E}

noncomputable def mean {N : ℕ} (f ψ : (Fin N → Space) → ℝ) : ℝ :=
  ∫ x, f x * ψ x ^ 2

/-- The value of `A` in the ground state, or its least value if there are several: the lower limit of
`A ψ` as the energy of `ψ` tends to the lowest. -/
noncomputable def Particles.groundValue {N : ℕ} (S : Particles N) (A : ((Fin N → Space) → ℝ) → ℝ) : ℝ :=
  sSup {a | ∃ ε > 0, ∀ ψ, S.IsState ψ → S.energy ψ ≤ S.groundEnergy + ε → a ≤ A ψ}

/-- Moving point charges, among any fixed nuclei. Particles with the same label are identical and have
the same spin projection. They are bosons if that label is in `bosons`, and otherwise fermions. -/
noncomputable def moving (N : ℕ) (mass charge : Fin N → ℝ) (label : Fin N → ℕ) (bosons : List ℕ)
    (fixed : List (ℝ × Space)) : Particles N where
  mass := mass
  potential x := (∑ i, ((∑ j ∈ Finset.Iio i, charge i * charge j / ‖x i - x j‖) +
    (fixed.map fun n => charge i * n.1 / ‖x i - n.2‖).sum)) + nuclearRepulsion fixed
  Allowed ψ := ∀ i j, i ≠ j → label i = label j →
    ∀ x, ψ (x ∘ Equiv.swap i j) = if label i ∈ bosons then ψ x else -ψ x

noncomputable def nuclei : List (ℝ × Space) :=
  [(5, !₂[0.013, 0.005, -1.743]), (7, !₂[0.009, 0.017, 1.194]), (1, !₂[-0.008, -2.036, -2.667]),
   (1, !₂[-0.01, 2.006, -2.747]), (1, !₂[1.305, -1.243, 1.932]), (1, !₂[-1.726, -0.625, 1.832]),
   (1, !₂[0.311, 1.756, 2.01])]

noncomputable def particles : Particles 16 :=
  moving 16
    (mass := ![1, 1, 1, 1, 1, 1, 1, 1, 1, 1, 1, 1, 1, 1, 1, 1])
    (charge := ![-1, -1, -1, -1, -1, -1, -1, -1, -1, -1, -1, -1, -1, -1, -1, -1])
    (label := ![0, 0, 0, 0, 0, 0, 0, 0, 0, 0, 0, 0, 0, 0, 0, 0])
    (bosons := [0]) (fixed := nuclei)

noncomputable def quantity : ℝ :=
  particles.groundEnergy

def Claim (bound : ℝ) : Prop :=
  bound ≤ quantity
```

## Numerical facts

These assertions were checked in ball arithmetic. The proof assumes them, as the proposition `Facts` about exact real numbers, with their definitions in the namespace `Numerics`. A body of `...` stands for an array in the certificate.

```python
bits = 64
def nt() -> Nat: ...
def ng() -> Nat: ...
def nb() -> Nat: ...
def off(t: Nat) -> Nat: ...
def ks(n: Nat) -> Nat: ...
def nn() -> Nat: ...
def c0() -> Real: ...
def ee() -> Real: ...
def ka(t: Nat) -> Real: ...
def kw(t: Nat) -> Real: ...
def gb(m: Nat) -> Real: ...
def gc(m: Nat) -> Real: ...
def gy(m: Nat, k: Nat) -> Real: ...
def ty(m: Nat) -> Nat: ...
def ba(m: Nat) -> Real: ...
def bp(m: Nat, k: Nat) -> Real: ...
def bc(i: Nat, m: Nat) -> Real: ...
def cp(n: Nat, k: Nat) -> Real: ...
def hw(n: Nat) -> Real: ...
def ch(n: Nat) -> Nat: ...
@table(7)
def nz(c: Nat) -> Real:
    return real(5) if c == 0 else real(7) if c == 1 else real(1)
def pick(k: Nat, x: Real, y: Real, z: Real) -> Real:
    return x if k == 0 else y if k == 1 else z
@table(7, 3)
def ny(c: Nat, k: Nat) -> Real:
    return pick(k,0.013,0.005,-1.743) if c == 0 else pick(k,0.009,0.017,1.194) if c == 1 else pick(k,-0.008,-2.036,-2.667) if c == 2 else pick(k,-0.01,2.006,-2.747) if c == 3 else pick(k,1.305,-1.243,1.932) if c == 4 else pick(k,-1.726,-0.625,1.832) if c == 5 else pick(k,0.311,1.756,2.01)
en = sum((nz(i)*nz(j)/sqrt(sum((ny(i,k)-ny(j,k))**2 for k in range(3))) if i < j else 0) for i in range(7) for j in range(7))
def vol(a: Real) -> Real:
    return sqrt(pi/a)**3
def ovl(a: Real, b: Real, d: Real) -> Real:
    return vol(a+b)*exp(-(a*b/(a+b)*d))
def cou(a: Real, d: Real) -> Real:
    return 2/sqrt(pi)*sqrt(a)*boys(0,a*d)

# Upper bound: a product of 16 orbitals
assert all(0 < ba(a) for a in range(nb()))
def bd(a: Nat, b: Nat) -> Real:
    return sum((bp(a,k)-bp(b,k))**2 for k in range(3))
@table(nb(),nb())
def bS(a: Nat, b: Nat) -> Real:
    return ovl(ba(a),ba(b),bd(a,b))
@table(nb(),nb(),3)
def bP(a: Nat, b: Nat, k: Nat) -> Real:
    return (ba(a)*bp(a,k)+ba(b)*bp(b,k))/(ba(a)+ba(b))
@table(16)
def bN(i: Nat) -> Real:
    return sum(bc(i,a)*bc(i,b)*bS(a,b) for a in range(nb()) for b in range(nb()))
def bT(i: Nat) -> Real:
    return sum(bc(i,a)*bc(i,b)*(bS(a,b)*(2*(ba(a)*ba(b)/(ba(a)+ba(b)))-4*(ba(a)*ba(b)/(ba(a)+ba(b)))**2*(bp(a,k)-bp(b,k))**2)) for k in range(3) for a in range(nb()) for b in range(nb()))
def bV(i: Nat, c: Nat) -> Real:
    return sum(bc(i,a)*bc(i,b)*(bS(a,b)*cou(ba(a)+ba(b),sum((bP(a,b,k)-ny(c,k))**2 for k in range(3)))) for a in range(nb()) for b in range(nb()))
@table(nb(),nb(),nb(),nb())
def eri(a: Nat, b: Nat, c: Nat, d: Nat) -> Real:
    return bS(a,b)*bS(c,d)*cou((ba(a)+ba(b))*(ba(c)+ba(d))/((ba(a)+ba(b))+(ba(c)+ba(d))),sum((bP(a,b,k)-bP(c,d,k))**2 for k in range(3)))
@table(16,nb(),nb())
def bU(j: Nat, a: Nat, b: Nat) -> Real:
    return sum(bc(j,c)*bc(j,d)*eri(a,b,c,d) for c in range(nb()) for d in range(nb()))
def bJ(i: Nat, j: Nat) -> Real:
    return sum(bc(i,a)*bc(i,b)*bU(j,a,b) for a in range(nb()) for b in range(nb()))
assert all(0 < bN(i) for i in range(16))
upper = sum(bT(i)/bN(i) for i in range(16))/2 + (sum(sum(bJ(i,j)/(bN(i)*bN(j)) for j in range(i)) - sum(nz(c)*(bV(i,c)/bN(i)) for c in range(7)) for i in range(16)) + en)

# Lower bound: Gaussian kernels below 1/r
assert all(0 < ka(t) and 0 <= kw(t) and 1 <= ka(t)*400 for t in range(nt()))
def rad(k: Nat) -> Real:
    return 20*(real(k)/4000000)**4
assert all(rad(k+1)*sum(kw(t)*exp(-(ka(t)*rad(k)**2)) for t in range(nt())) <= 1 for k in range(4000001))
assert all(0 <= gb(m) and (nt() <= ty(m) or 0 < gb(m)) for m in range(ng()))
@table(ng())
def gA(m: Nat) -> Real:
    return 2*ka(ty(m))*gb(m)/(2*ka(ty(m))+gb(m)) if ty(m) < nt() else gb(m)
@table(ng())
def gC(m: Nat) -> Real:
    return gc(m)*vol(2*ka(ty(m))+gb(m))/vol(2*ka(ty(m))+2*ka(ty(m))) if ty(m) < nt() else gc(m)
@table(ng())
def gK(m: Nat) -> Real:
    return gC(m)*gA(m)
def selfE(t: Nat) -> Real:
    return sum((sum((gc(m)*gc(l)*ovl(gb(m),gb(l),sum((gy(m,k)-gy(l,k))**2 for k in range(3))) if ty(l) == t else 0) for l in range(ng())) if ty(m) == t else 0) for m in range(ng()))/vol(2*ka(t)+2*ka(t))
lower = 16*ee() - sum(kw(t)*selfE(t) for t in range(nt()))/2 + en

# Quadratic models on box n (f = 0), or far away (f = 1). Components: 0-2 slope, 3 value, 4 error, 5-10 quadratic.
tiny = 0.000000000000000001
def ia(k: Nat) -> Nat:
    return (k+1)%3
def ib(k: Nat) -> Nat:
    return (k+1)%3 if k < 8 else (k+2)%3
def box(f: Nat, n: Nat, h: Real) -> Real:
    @table(ng(),3)
    def dq(m: Nat, k: Nat) -> Real:
        return cp(n,k)-gy(m,k)
    @table(ng())
    def q(m: Nat) -> Real:
        return sqrt(sum(dq(m,k)**2 for k in range(3)))
    @table(ng())
    def sk(m: Nat) -> Nat:
        return 1 if f == 1 or 50 < gA(m)*max(q(m)-h,0)**2 else 0
    @table(ng())
    def ex(m: Nat) -> Real:
        return 0 if sk(m) == 1 else exp(-(gA(m)*q(m)**2))
    @table(ng())
    def dd(m: Nat) -> Real:
        return 0 if sk(m) == 1 else gA(m)*((2*q(m)+h)*h)
    @table(ng())
    def sg(m: Nat) -> Real:
        return 0 if sk(m) == 1 else (dd(m)**4*5/96 if dd(m) < 1 else exp(dd(m))-(1+dd(m)+dd(m)**2/2+dd(m)**3/6))
    @table(ng())
    def rr(m: Nat) -> Real:
        return 0 if sk(m) == 1 else dd(m)**3/6+sg(m)
    @table(ng())
    def ww(m: Nat) -> Real:
        return 0 if sk(m) == 1 else (4*q(m)+h)*h**3
    @table(ng())
    def a1(m: Nat) -> Real:
        return 0 if sk(m) == 1 else -gA(m)*ex(m)
    @table(ng())
    def a2(m: Nat) -> Real:
        return 0 if sk(m) == 1 else -2*gA(m)*a1(m)
    @table(ng())
    def pv(m: Nat) -> Real:
        return 0 if sk(m) == 1 else 3-2*(gA(m)*q(m)**2)
    @table(ng())
    def b1(m: Nat) -> Real:
        return 0 if sk(m) == 1 else (pv(m)+2)*a1(m)
    @table(ng())
    def b2(m: Nat) -> Real:
        return 0 if sk(m) == 1 else (pv(m)+4)*a2(m)
    def gm(m: Nat, k: Nat) -> Real:
        return (tiny if k == 4 else 0) if sk(m) == 1 else (2*a1(m)*dq(m,k) if k < 3 else ex(m) if k == 3 else ex(m)*rr(m)+abs(a2(m))*ww(m)/4 if k == 4 else a2(m)*dq(m,ia(k))*dq(m,ib(k))+a1(m) if k < 8 else 2*a2(m)*dq(m,ia(k))*dq(m,ib(k)))
    def lm(m: Nat, k: Nat) -> Real:
        return (tiny if k == 4 else 0) if sk(m) == 1 else (2*b1(m)*dq(m,k) if k < 3 else pv(m)*ex(m) if k == 3 else ex(m)*((abs(pv(m)+6)+2*dd(m))*rr(m)+6*sg(m))+abs(b2(m))*ww(m)/4 if k == 4 else b2(m)*dq(m,ia(k))*dq(m,ib(k))+b1(m) if k < 8 else 2*b2(m)*dq(m,ia(k))*dq(m,ib(k)))
    @table(nt()+1,11)
    def um(t: Nat, k: Nat) -> Real:
        return sum((abs(gC(off(t)+j)) if k == 4 else gC(off(t)+j))*gm(off(t)+j,k) for j in range(off(t+1)-off(t)))
    @table(11)
    def km(k: Nat) -> Real:
        return sum((abs(gK(off(nt())+j)) if k == 4 else gK(off(nt())+j))*lm(off(nt())+j,k) for j in range(off(nt()+1)-off(nt())))
    @table(nt())
    def g(t: Nat) -> Real:
        return max(0,min(1,um(t,3)))
    @table(7,3)
    def dr(c: Nat, k: Nat) -> Real:
        return cp(n,k)-ny(c,k)
    @table(7)
    def r(c: Nat) -> Real:
        return sqrt(sum(dr(c,k)**2 for k in range(3)))
    @table(7)
    def c1(c: Nat) -> Real:
        return -1/(2*r(c)**3)
    @table(7)
    def c2(c: Nat) -> Real:
        return 3/(2*r(c)**5)
    def cm(c: Nat, k: Nat) -> Real:
        return (0.02 if k == 3 else 0) if f == 1 else ((2*c1(c)*dr(c,k) if k < 3 else (1+((2*r(c)+h)*h/r(c)**2)**3/2)/r(c) if k == 3 else 0+abs(c2(c))*((4*r(c)+h)*h**3)/4 if k == 4 else c2(c)*dr(c,ia(k))*dr(c,ib(k))+c1(c) if k < 8 else 2*c2(c)*dr(c,ia(k))*dr(c,ib(k))) if (2*r(c)+h)*h < 0.36*r(c)**2 and 0.000004 < r(c) else (real(250000) if k == 3 else 0))
    @table(11)
    def vm(k: Nat) -> Real:
        return sum(kw(t)*g(t)*um(t,k) for t in range(nt())) + sum((abs(-nz(c)) if k == 4 else -nz(c))*cm(c,k) for c in range(7)) + (-sum(kw(t)*g(t)**2/2 for t in range(nt()))-ee() if k == 3 else 0)
    def zm(k: Nat) -> Real:
        return 0.999864*km(k)+vm(3)*um(nt(),k)+(c0()+um(nt(),3))*vm(k)+(0 if k < 5 else vm(ia(k))*um(nt(),ib(k))+(0 if k < 8 else vm(ib(k))*um(nt(),ia(k))))
    lv = sqrt(sum(vm(k)**2 for k in range(3)))*h
    qv = sqrt(vm(5)**2+vm(6)**2+vm(7)**2+(vm(8)**2+vm(9)**2+vm(10)**2)/2)*h**2
    lu = sqrt(sum(um(nt(),k)**2 for k in range(3)))*h
    qu = sqrt(um(nt(),5)**2+um(nt(),6)**2+um(nt(),7)**2+(um(nt(),8)**2+um(nt(),9)**2+um(nt(),10)**2)/2)*h**2
    lz = sqrt(sum(zm(k)**2 for k in range(3)))*h
    qz = sqrt(zm(5)**2+zm(6)**2+zm(7)**2+(zm(8)**2+zm(9)**2+zm(10)**2)/2)*h**2
    m1 = c0()+um(nt(),3)-lu-qu-um(nt(),4)
    m2 = 0.999864*(km(3)-km(4))+vm(3)*(c0()+um(nt(),3))-lz-qz-(abs(vm(3))*um(nt(),4)+abs(c0()+um(nt(),3))*vm(4)+lv*(qu+um(nt(),4))+(qv+vm(4))*(lu+qu+um(nt(),4)))
    return min(m1,m2)
assert all(0.001 <= gA(m) for m in range(ng()))
assert all(abs(gy(m,k)) <= 10 for m in range(ng()) for k in range(3))
assert 0 < box(1,0,0)
assert 0 < nn() and hw(0) == 315 and all(cp(0,k) == 0 for k in range(3))
def kid(n: Nat, i: Nat, j: Nat, l: Nat) -> Nat:
    return ch(n)+(i*ks(n)+j)*ks(n)+l
assert all((ch(n) == 0 and 0 < box(0,n,1.7321*hw(n))) or (0 < ks(n) and all(n < kid(n,i,j,l) and kid(n,i,j,l) < nn() and ks(n)*hw(kid(n,i,j,l)) == hw(n) and all(cp(kid(n,i,j,l),k) == cp(n,k)-hw(n)+(2*pick(k,real(i),real(j),real(l))+1)*hw(kid(n,i,j,l)) for k in range(3)) for i in range(ks(n)) for j in range(ks(n)) for l in range(ks(n)))) for n in range(nn()))
assert all(off(t+1) <= ng() and all((ty(m) == t and off(t) <= m and m < off(t+1)) or (not ty(m) == t and (m < off(t) or off(t+1) <= m)) for m in range(ng())) for t in range(nt()+1))
assert -175.51473 <= show(lower) and show(upper) < -135.54214
```

The certificate's arrays, by value or by size: nt = 12; ka: 12; kw: 12; ng = 259; gb: 259; gy: 259 × 3; gc: 259; ty: 259; ee = -2.7458798966290408; nb = 52; ba: 52; bc: 16 × 52; c0 = 9.99999283612339e-06; off = [0, 2, 4, 9, 12, 15, 20, 26, 31, 36, 38, 40, 40, 259]; bp: 52 × 3; nn = 1631248; cp: 1631248 × 3; hw: 1631248; ch: 1631248; ks: 1631248.

The calls to `show` printed:

```text
[-175.5147264789371377019522 +/- 7.64e-16]
[-135.5421475468968403599312 +/- 1.64e-14]
```

## Proof

Comments that start with `-->` or `/->` are Lean's own output: what is new in the first goal and its hypotheses before the next tactic, apart from very long entries. In them, … is a subterm that hasn't changed since that goal or hypothesis was last shown.

```lean
noncomputable section
open Numerics Finset Filter Topology
section
variable {α β ι : Type*} [MeasureSpace α] [MeasureSpace β] {f g : α → ℝ} {a b : ℝ}
def Has (f : α → ℝ) (a : ℝ) : Prop := Integrable f ∧ ∫ x, f x = a
lemma Has.to (h : Has f a) (e : ∀ x, g x = f x) (e' : b = a) : Has g b := by
  rwa [funext e, e']
lemma Has.add (h : Has f a) (k : Has g b) : Has (fun x => f x+g x) (a+b) :=
  ⟨h.1.add k.1, by rw [integral_add h.1 k.1,h.2,k.2]⟩
lemma Has.sub (h : Has f a) (k : Has g b) : Has (fun x => f x-g x) (a-b) :=
  ⟨h.1.sub k.1, by rw [integral_sub h.1 k.1,h.2,k.2]⟩
lemma Has.mul (h : Has f a) (c : ℝ) : Has (fun x => c*f x) (c*a) :=
  ⟨h.1.const_mul c, by rw [integral_const_mul,h.2]⟩
lemma Has.div (h : Has f a) (c : ℝ) : Has (fun x => f x/c) (a/c) :=
  ⟨h.1.div_const c, by rw [integral_div,h.2]⟩
lemma Has.sum (s : Finset ι) {f : ι → α → ℝ} {a : ι → ℝ} (h : ∀ i ∈ s, Has (f i) (a i)) :
    Has (fun x => ∑ i ∈ s, f i x) (∑ i ∈ s, a i) := …  -- left out, as it's much like another proof
lemma has (h : Integrable f) : Has f (∫ x, f x) := ⟨h,rfl⟩
lemma Has.ale (h : Has f a) (k : Has g b) (l : ∀ᵐ x, f x ≤ g x) : a ≤ b := by
  rw [← h.2,← k.2]; exact integral_mono_ae h.1 k.1 l
lemma Has.le (h : Has f a) (k : Has g b) (l : ∀ x, f x ≤ g x) : a ≤ b := h.ale k (.of_forall l)
end
lemma fub {α β : Type*} [MeasurableSpace α] [MeasurableSpace β] {μ : Measure α} {ν : Measure β} [SFinite μ] [SFinite ν]
    {f : α × β → ℝ} {g : α → ℝ} (m : Measurable f) (p : ∀ x, 0 ≤ f x)
    (h : ∀ᵐ x ∂μ, Integrable (fun y => f (x,y)) ν ∧ ∫ y, f (x,y) ∂ν = g x) (k : Integrable g μ) :
    Integrable f (μ.prod ν) ∧ ∫ z, f z ∂(μ.prod ν) = ∫ x, g x ∂μ := by
  have i : Integrable f (μ.prod ν) := (integrable_prod_iff m.aestronglyMeasurable).2
    ⟨h.mono fun _ h => h.1, k.congr (h.mono fun x h => by simp only [Real.norm_of_nonneg (p _),h.2])⟩
  exact ⟨i, (integral_prod _ i).trans (integral_congr_ae (h.mono fun _ h => h.2))⟩
def G (a : ℝ) (y x : Space) : ℝ := Real.exp (-(a*‖x-y‖^2))
lemma Gpos (a y x) : 0 < G a y x := Real.exp_pos _
lemma ns (x : Space) : ‖x‖^2 = x 0^2+x 1^2+x 2^2 := by
  simp [EuclideanSpace.norm_sq_eq,Fin.sum_univ_three]
@[fun_prop] lemma Gs (a y) : ContDiff ℝ (⊤:ℕ∞) (G a y) :=
  (contDiff_const.mul ((contDiff_id.sub contDiff_const).norm_sq ℝ)).neg.exp
@[fun_prop] lemma Gc (a y) : Continuous (G a y) := (Gs a y).continuous
def vec (f : ℕ → ℝ) : Space := !₂[f 0,f 1,f 2]
lemma veck (f) (k : Fin 3) : vec f k = f k := by fin_cases k <;> rfl
lemma vd (f g) : ‖vec f-vec g‖^2 = ∑ k ∈ range 3, (f k-g k)^2 := by
  simp [ns,veck,sum_range_succ]
lemma vn (f g : ℕ → ℝ) : √(∑ k ∈ range 3, (f k-g k)^2) = ‖vec f-vec g‖ := by
  rw [← vd,Real.sqrt_sq (norm_nonneg _)]
lemma volp {a} (h : 0<a) : 0<vol a := by unfold vol; positivity
lemma hprod {n} {α : Type} [MeasureSpace α] [SigmaFinite (volume : Measure α)] {f : Fin n → α → ℝ} {a : Fin n → ℝ} (h : ∀ i, Has (f i) (a i)) :
    Has (fun x : Fin n → α => ∏ i, f i (x i)) (∏ i, a i) := …  -- left out, as it's much like another proof
lemma hsp {f : Fin 3 → ℝ → ℝ} {a : Fin 3 → ℝ} (h : ∀ i, Has (f i) (a i)) (y : Space) :
    Has (fun x : Space => ∏ i, f i (x i-y i)) (∏ i, a i) := by
  have k := hprod (f := fun i x => f i (x-y i)) (a:=a) fun i => ⟨(h i).1.comp_sub_right _,(integral_sub_right_eq_self _ _).trans (h i).2⟩
  have m := PiLp.volume_preserving_toLp (Fin 3)
  have e := (MeasurableEquiv.toLp 2 (Fin 3 → ℝ)).measurableEmbedding
  exact ⟨(m.integrable_comp_emb e).1 k.1,(m.integral_comp e _).symm.trans k.2⟩
lemma g1 {p : ℝ} (h : 0<p) (A B C : ℝ) : Has (fun x : ℝ => (A+B*x+C*x^2)*Real.exp (-p*x^2)) ((A+C/(2*p))*√(Real.pi/p)) := …  -- left out, as it's proved elsewhere
lemma g3 {p : ℝ} (h : 0<p) (y : Space) (k : Fin 3) (A B C : ℝ) :
    Has (fun x : Space => (A+B*(x k-y k)+C*(x k-y k)^2)*G p y x) ((A+C/(2*p))*vol p) := by
  refine (hsp (fun i => g1 h (if i=k then A else 1) (if i=k then B else 0) (if i=k then C else 0)) y).to (fun x => ?_) ?_
  --> x : Space
  --> ⊢ … = ∏ i, ((if i = k then A else 1) + (if i = k then B else 0) * (x.ofLp i - y.ofLp i) + (if i = k then C else 0) * (x.ofLp i - y.ofLp i) ^ 2) * Real.exp (-p * (x.ofLp i - y.ofLp i) ^ 2)
  · simp only [G,ns,mul_add,neg_add,Real.exp_add,Fin.prod_univ_three]
    fin_cases k <;> simp <;> ring
  --> ⊢ (A + C / (2 * p)) * vol p = ∏ i, ((if i = k then A else 1) + (if i = k then C else 0) / (2 * p)) * √(Real.pi / p)
  · simp only [vol,Fin.prod_univ_three]; /-> ⊢ (A + C / (2 * p)) * √(Real.pi / p) ^ 3 = ((if 0 = k then A else 1) + (if 0 = k then C else 0) / (2 * p)) * √(Real.pi / p) * (((if 1 = k then A else 1) + (if 1 = k then C else 0) / (2 * p)) * √(Real.pi / p)) * (((if 2 = k then A else 1) + (if 2 = k then C else 0) / (2 * p)) * √(Real.pi / p)) -/ fin_cases k <;> simp <;> ring
lemma g0 {p : ℝ} (h : 0<p) (y) : Has (G p y) (vol p) := by simpa using g3 h y 0 1 0 0
def cen (a b : ℝ) (y z : Space) : Space := (a+b)⁻¹ • (a•y+b•z)
lemma GG {a b : ℝ} (h : 0<a) (k : 0<b) (y z x) : G a y x*G b z x = Real.exp (-(a*b/(a+b)*‖y-z‖^2))*G (a+b) (cen a b y z) x := by
  simp only [G,← Real.exp_add,ns]; congr 1; simp [cen]; field_simp; ring
lemma gS {a b : ℝ} (h : 0<a) (k : 0<b) (y z) : Has (fun x => G a y x*G b z x) (ovl a b (‖y-z‖^2)) :=
  ((g0 (add_pos h k) _).mul _).to (GG h k y z) (mul_comm _ _)
def dG (a : ℝ) (y : Space) (k : Fin 3) (x : Space) := -2*a*(x k-y k)*G a y x
lemma gT {a b : ℝ} (h : 0<a) (l : 0<b) (y z k) : Has (fun x => dG a y k x*dG b z k x)
    (ovl a b (‖y-z‖^2)*(2*(a*b/(a+b))-4*(a*b/(a+b))^2*(y k-z k)^2)) := by
  let c := cen a b y z
  refine ((g3 (add_pos h l) c k ((c k-y k)*(c k-z k)) (2*c k-y k-z k) 1).mul (4*a*b*Real.exp (-(a*b/(a+b)*‖y-z‖^2)))).to (fun x => ?_) ?_
  --> x : Space
  --> ⊢ dG a y k x * dG b z k x = 4 * a * b * Real.exp (-(a * b / (a + b) * ‖y - z‖ ^ 2)) * (((c.ofLp k - y.ofLp k) * (c.ofLp k - z.ofLp k) + (2 * c.ofLp k - y.ofLp k - z.ofLp k) * (x.ofLp k - c.ofLp k) + 1 * (x.ofLp k - c.ofLp k) ^ 2) * G (a + b) c x)
  · simp only [dG,c]; /-> ⊢ -2 * a * (x.ofLp k - y.ofLp k) * G a y x * (-2 * b * (x.ofLp k - z.ofLp k) * G b z x) = … * ((((cen a b y z).ofLp k - y.ofLp k) * ((cen a b y z).ofLp k - z.ofLp k) + (2 * (cen a b y z).ofLp k - y.ofLp k - z.ofLp k) * (x.ofLp k - (cen a b y z).ofLp k) + 1 * (x.ofLp k - (cen a b y z).ofLp k) ^ 2) * G (a + b) (cen a b y z) x) -/ linear_combination 4*a*b*(x k-y k)*(x k-z k)*GG h l y z x
  --> ⊢ ovl a b (‖y - z‖ ^ 2) * … = 4 * a * b * Real.exp (-(a * b / (a + b) * ‖y - z‖ ^ 2)) * (((c.ofLp k - y.ofLp k) * (c.ofLp k - z.ofLp k) + 1 / (2 * (a + b))) * vol (a + b))
  · unfold ovl; generalize Real.exp _ = E; simp [c,cen]; field_simp; /-> E : ℝ  ⊢ vol (a + b) * E * 2 * ((a + b) * 2 - a * b * 4 * (y.ofLp k - z.ofLp k) ^ 2) = vol (a + b) * E * 4 * (2 * (a * y.ofLp k + b * z.ofLp k - (a + b) * y.ofLp k) * (a * y.ofLp k + b * z.ofLp k - (a + b) * z.ofLp k) + (a + b)) -/ ring
lemma boy {p : ℝ} (h : 0<p) (d : ℝ) : IntegrableOn (fun t : ℝ => ovl p (t^2) d/vol p) (Set.Ioi 0) ∧
    ∫ t in Set.Ioi (0:ℝ), ovl p (t^2) d/vol p = √p*boys 0 (p*d) := by
  let f := fun t : ℝ => t/√(p+t^2)
  have P (t : ℝ) : 0<p+t^2 := by positivity
  have Q (t : ℝ) := Real.sqrt_pos.2 (P t)
  --> Q : ∀ (t : ℝ), 0 < √(p + t ^ 2)
  have S (t : ℝ) := Real.sq_sqrt (P t).le
  --> S : ∀ (t : ℝ), √(p + t ^ 2) ^ 2 = p + t ^ 2
  have D (t) : HasDerivAt f (p/√(p+t^2)^3) t := by
    refine ((hasDerivAt_id' t).div (((hasDerivAt_pow 2 t).const_add p).sqrt (P t).ne') (Q t).ne').congr_deriv ?_
    --> ⊢ (1 * √(p + t ^ 2) - t * (↑2 * t ^ (2 - 1) / (2 * √(p + t ^ 2)))) / √(p + t ^ 2) ^ 2 = p / √(p + t ^ 2) ^ 3
    have := Q t; have s := S t
    --> this : 0 < √(p + t ^ 2);  s : √(p + t ^ 2) ^ 2 = p + t ^ 2
    generalize √(p+t^2) = q at *
    --> q : ℝ;  this : 0 < q;  s : q ^ 2 = p + t ^ 2
    --> ⊢ (1 * q - t * (↑2 * t ^ (2 - 1) / (2 * q))) / q ^ 2 = p / q ^ 3
    norm_num; field_simp; /-> ⊢ q ^ 2 - t ^ 2 = p -/ linarith
  have M : StrictMono f := strictMono_of_hasDerivAt_pos D fun t => by positivity
  have I : f '' Set.Ioi 0 = Set.Ioo 0 1 := by
    ext u; constructor
    --> u : ℝ  ⊢ u ∈ f '' Set.Ioi 0 → u ∈ Set.Ioo 0 1
    · rintro ⟨t,ht,rfl⟩
      --> t : ℝ;  ht : t ∈ Set.Ioi 0  ⊢ f t ∈ Set.Ioo 0 1
      exact ⟨div_pos ht (Q t),(div_lt_one (Q t)).2 (Real.lt_sqrt_of_sq_lt (by linarith))⟩
    --> u : ℝ  ⊢ u ∈ Set.Ioo 0 1 → u ∈ f '' Set.Ioi 0
    · rintro ⟨a,b⟩
      --> a : 0 < u;  b : u < 1
      have c : 0<1-u^2 := by nlinarith
      have e : 0<p/(1-u^2) := by positivity
      refine ⟨u*√(p/(1-u^2)),Set.mem_Ioi.2 (by positivity),?_⟩
      --> ⊢ f (u * √(p / (1 - u ^ 2))) = u
      have : p+(u*√(p/(1-u^2)))^2 = p/(1-u^2) := by rw [mul_pow,Real.sq_sqrt e.le]; field_simp; /-> ⊢ 1 - u ^ 2 + u ^ 2 = 1 -/ ring
      simp only [f,this]; /-> ⊢ u * √(p / (1 - u ^ 2)) / √(p / (1 - u ^ 2)) = u -/ field_simp
  let g := fun u : ℝ => √p*Real.exp (-(p*d)*u^2)
  have E (t) : |p/√(p+t^2)^3| • g (f t) = ovl p (t^2) d/vol p := by
    rw [abs_of_pos (by positivity)]
    --> ⊢ (p / √(p + t ^ 2) ^ 3) • g (f t) = ovl p (t ^ 2) d / vol p
    simp only [g,f,ovl,vol,Real.sqrt_div Real.pi_pos.le,div_pow,S,smul_eq_mul]
    --> ⊢ p / √(p + t ^ 2) ^ 3 * (√p * Real.exp (-(p * d) * (t ^ 2 / (p + t ^ 2)))) = √Real.pi ^ 3 / √(p + t ^ 2) ^ 3 * Real.exp (-(p * t ^ 2 / (p + t ^ 2) * d)) / (√Real.pi ^ 3 / √p ^ 3)
    rw [show -(p*d)*(t^2/(p+t^2)) = -(p*t^2/(p+t^2)*d) by ring]
    --> ⊢ p / √(p + t ^ 2) ^ 3 * (√p * …) = √Real.pi ^ 3 / √(p + t ^ 2) ^ 3 * Real.exp (-(p * t ^ 2 / (p + t ^ 2) * d)) / (√Real.pi ^ 3 / √p ^ 3)
    have := Q t
    --> this : 0 < √(p + t ^ 2)
    field_simp; /-> ⊢ p = √p ^ 2 -/ rw [Real.sq_sqrt h.le]
  have a := integrableOn_image_iff_integrableOn_abs_deriv_smul (measurableSet_Ioi (a:=0)) (fun t _ => (D t).hasDerivWithinAt) M.injective.injOn g
  --> a : IntegrableOn g (f '' Set.Ioi 0) volume ↔ IntegrableOn (fun x => |p / √(p + x ^ 2) ^ 3| • g (f x)) (Set.Ioi 0) volume
  have b := integral_image_eq_integral_abs_deriv_smul (measurableSet_Ioi (a:=0)) (fun t _ => (D t).hasDerivWithinAt) M.injective.injOn g
  --> b : ∫ (x : ℝ) in f '' Set.Ioi 0, g x = ∫ (x : ℝ) in Set.Ioi 0, |p / √(p + x ^ 2) ^ 3| • g (f x)
  simp only [E,I] at a b
  --> a : IntegrableOn g (Set.Ioo 0 1) volume ↔ IntegrableOn (fun x => ovl p (x ^ 2) d / vol p) (Set.Ioi 0) volume
  --> b : ∫ (x : ℝ) in Set.Ioo 0 1, g x = ∫ (x : ℝ) in Set.Ioi 0, ovl p (x ^ 2) d / vol p
  refine ⟨a.1 ((Continuous.integrableOn_Icc (by fun_prop)).mono_set Set.Ioo_subset_Icc_self),?_⟩
  --> ⊢ ∫ (t : ℝ) in Set.Ioi 0, ovl p (t ^ 2) d / vol p = √p * boys 0 (p * d)
  rw [← b]; /-> ⊢ ∫ (x : ℝ) in Set.Ioo 0 1, g x = √p * boys 0 (p * d) -/ simp [g,boys,integral_const_mul,intervalIntegral.integral_of_le,integral_Ioc_eq_integral_Ioo]
lemma coul {α : Type} [MeasureSpace α] [SFinite (volume : Measure α)] {f r : α → ℝ} {p d C : ℝ} (h : 0<p)
    (mf : Measurable f) (mr : Measurable r) (pf : ∀ x, 0≤f x) (pr : ∀ᵐ x, 0<r x)
    (H : ∀ s>0, Has (fun x => f x*Real.exp (-(s*r x^2))) (C*(ovl p s d/vol p))) :
    Has (fun x => f x*(1/r x)) (C*cou p d) := by
  obtain ⟨i,e⟩ := fub (μ:=volume.restrict (Set.Ioi 0)) (ν:=volume) (f:=fun z : ℝ×α => f z.2*Real.exp (-(z.1^2*r z.2^2)))
    (by fun_prop) (fun z => mul_nonneg (pf _) (Real.exp_pos _).le)
    ((ae_restrict_mem measurableSet_Ioi).mono fun t ht => H (t^2) (pow_pos ht 2)) ((boy h d).1.const_mul C)
  --> i : Integrable (fun z => f z.2 * Real.exp (-(z.1 ^ 2 * r z.2 ^ 2))) ((volume.restrict (Set.Ioi 0)).prod volume)
  --> e : ∫ (z : ℝ × α), f z.2 * Real.exp (-(z.1 ^ 2 * r z.2 ^ 2)) ∂(volume.restrict (Set.Ioi 0)).prod volume = ∫ (x : ℝ) in Set.Ioi 0, C * (ovl p (x ^ 2) d / vol p)
  rw [integral_prod_symm _ i,integral_const_mul,(boy h d).2] at e
  --> e : ∫ (y : α), ∫ (x : ℝ) in Set.Ioi 0, f (x, y).2 * Real.exp (-((x, y).1 ^ 2 * r (x, y).2 ^ 2)) = C * (√p * boys 0 (p * d))
  have k := Has.mul ⟨i.integral_prod_right,e⟩ (2/√Real.pi)
  --> k : Has (fun x => 2 / √Real.pi * ∫ (x_1 : ℝ) in Set.Ioi 0, f (x_1, x).2 * Real.exp (-((x_1, x).1 ^ 2 * r (x_1, x).2 ^ 2))) (2 / √Real.pi * (C * (√p * boys 0 (p * d))))
  have E : (fun x => 2/√Real.pi*∫ t in Set.Ioi (0:ℝ), f x*Real.exp (-(t^2*r x^2))) =ᵐ[volume] fun x => f x*(1/r x) := by
    filter_upwards [pr] with x hx
    --> x : α;  hx : 0 < r x
    --> ⊢ 2 / √Real.pi * ∫ (t : ℝ) in Set.Ioi 0, f x * Real.exp (-(t ^ 2 * r x ^ 2)) = f x * (1 / r x)
    simp only [show ∀ t : ℝ, -(t^2*r x^2) = -(r x^2)*t^2 from fun t => by ring]
    --> ⊢ 2 / √Real.pi * ∫ (t : ℝ) in Set.Ioi 0, f x * Real.exp (-r x ^ 2 * t ^ 2) = f x * (1 / r x)
    rw [integral_const_mul,integral_gaussian_Ioi,Real.sqrt_div Real.pi_pos.le,Real.sqrt_sq hx.le]; /-> ⊢ 2 / √Real.pi * (f x * (√Real.pi / r x / 2)) = f x * (1 / r x) -/ field_simp
  exact ⟨k.1.congr E,(integral_congr_ae E).symm.trans (k.2.trans (by unfold cou; /-> ⊢ 2 / √Real.pi * (C * (√p * boys 0 (p * d))) = C * (2 / √Real.pi * √p * boys 0 (p * d)) -/ ring))⟩
lemma gV {p : ℝ} (h : 0<p) (y z : Space) : Has (fun x => G p y x*(1/‖x-z‖)) (vol p*cou p (‖y-z‖^2)) :=
  coul h (by fun_prop) (by fun_prop) (fun _ => (Gpos ..).le) ((volume.ae_ne z).mono fun x h => norm_sub_pos_iff.2 h)
    fun s k => (gS h k y z).to (fun _ => rfl) (by have := volp h; /-> this : 0 < vol p  ⊢ vol p * (ovl p s (‖y - z‖ ^ 2) / vol p) = ovl p s (‖y - z‖ ^ 2) -/ field_simp)
lemma gJ {p q : ℝ} (h : 0<p) (k : 0<q) (y z : Space) : Has (fun x : Space×Space => G p y x.1*G q z x.2*(1/‖x.1-x.2‖)) (vol p*vol q*cou (p*q/(p+q)) (‖y-z‖^2)) := by
  refine coul (by positivity) (by fun_prop) (by fun_prop) (fun _ => by unfold G; positivity) ?_ fun s l => ?_
  --> ⊢ ∀ᵐ (x : Space × Space), 0 < ‖x.1 - x.2‖
  · exact (Measure.ae_prod_iff_ae_ae (measurableSet_lt (by fun_prop) (by fun_prop))).2 (.of_forall fun x => (volume.ae_ne x).mono fun _ h => norm_sub_pos_iff.2 h.symm)
  --> s : ℝ;  l : s > 0
  --> ⊢ Has (fun x => G p y x.1 * G q z x.2 * Real.exp (-(s * ‖x.1 - x.2‖ ^ 2))) (vol p * vol q * (ovl (p * q / (p + q)) s (‖y - z‖ ^ 2) / vol (p * q / (p + q))))
  have A := (gS h (b:=q*s/(q+s)) (by positivity) y z).mul (vol (q+s))
  --> A : Has (fun x => vol (q + s) * (G p y x * G (q * s / (q + s)) z x)) (vol (q + s) * ovl p (q * s / (q + s)) (‖y - z‖ ^ 2))
  have B := fub (μ:=volume) (ν:=volume) (f:=fun x : Space×Space => G p y x.1*G q z x.2*Real.exp (-(s*‖x.1-x.2‖^2))) (by fun_prop) (fun _ => by unfold G; /-> x✝ : Space × Space  ⊢ 0 ≤ Real.exp (-(p * ‖x✝.1 - y‖ ^ 2)) * Real.exp (-(q * ‖x✝.2 - z‖ ^ 2)) * Real.exp (-(s * ‖x✝.1 - x✝.2‖ ^ 2)) -/ positivity)
    (.of_forall fun x => ((gS k l z x).mul (G p y x)).to (fun w => by simp only [G,norm_sub_rev x w]; ring) (by simp only [G,ovl,norm_sub_rev z x]; ring)) A.1
  --> B : Integrable (fun x => G p y x.1 * G q z x.2 * Real.exp (-(s * ‖x.1 - x.2‖ ^ 2))) (volume.prod volume) ∧ ∫ (z_1 : Space × Space), G p y z_1.1 * G q z z_1.2 * Real.exp (-(s * ‖z_1.1 - z_1.2‖ ^ 2)) ∂volume.prod volume = ∫ (x : Space), vol (q + s) * (G p y x * G (q * s / (q + s)) z x)
  refine ⟨B.1,B.2.trans (A.2.trans ?_)⟩
  --> ⊢ vol (q + s) * ovl p (q * s / (q + s)) (‖y - z‖ ^ 2) = vol p * vol q * …
  have v := volp (a:=p*q/(p+q)) (by positivity)
  --> v : 0 < vol (p * q / (p + q))
  have e : vol (q+s)*vol (p+q*s/(q+s)) = vol p*vol q*vol (p*q/(p+q)+s)/vol (p*q/(p+q)) := by
    rw [eq_div_iff v.ne']; simp only [vol,← mul_pow]; congr 1
    --> ⊢ √(Real.pi / (q + s)) * √(Real.pi / (p + q * s / (q + s))) * √(Real.pi / (p * q / (p + q))) = √(Real.pi / p) * √(Real.pi / q) * √(Real.pi / (p * q / (p + q) + s))
    rw [← Real.sqrt_mul,← Real.sqrt_mul,← Real.sqrt_mul,← Real.sqrt_mul]
    --> ⊢ √(Real.pi / (q + s) * (Real.pi / (p + q * s / (q + s))) * (Real.pi / (p * q / (p + q)))) = √(Real.pi / p * (Real.pi / q) * (Real.pi / (p * q / (p + q) + s)))
    · congr 1; field_simp; /-> ⊢ q * p + s * (p + q) = (q + s) * p + q * s -/ ring
    --> ⊢ 0 ≤ Real.pi / p * (Real.pi / q)
    all_goals positivity
  have e2 : p*(q*s/(q+s))/(p+q*s/(q+s)) = p*q/(p+q)*s/(p*q/(p+q)+s) := by field_simp; /-> ⊢ p * q + s * (p + q) = p * (q + s) + q * s -/ ring
  unfold ovl; rw [← mul_assoc,e,e2]; /-> ⊢ vol p * vol q * vol (p * q / (p + q) + s) / vol (p * q / (p + q)) * Real.exp (-(p * q / (p + q) * s / (p * q / (p + q) + s) * ‖y - z‖ ^ 2)) = vol p * vol q * (vol (p * q / (p + q) + s) * Real.exp (-(p * q / (p + q) * s / (p * q / (p + q) + s) * ‖y - z‖ ^ 2)) / vol (p * q / (p + q))) -/ ring
abbrev X := Fin 16 → Space
lemma marg1 {ρ : Fin 16 → Space → ℝ} (h : ∀ i, Has (ρ i) 1) (i) {f : Space → ℝ} {a} (k : Has f a) :
    Has (fun x : X => f (x i)*∏ j ∈ univ.erase i, ρ j (x j)) a := by
  refine (hprod (f:=fun j => if j=i then f else ρ j) (a:=fun j => if j=i then a else 1) fun j => by split_ifs; exacts [k,h j]).to (fun x => ?_) (by simp)
  --> x : Fin 16 → Space
  --> ⊢ f (x i) * ∏ j ∈ univ.erase i, ρ j (x j) = ∏ i_1, (if i_1 = i then f else ρ i_1) (x i_1)
  rw [← mul_prod_erase _ _ (mem_univ i),if_pos rfl]; congr 1
  --> ⊢ ∏ j ∈ univ.erase i, ρ j (x j) = ∏ x_1 ∈ univ.erase i, (if x_1 = i then f else ρ x_1) (x x_1)
  exact prod_congr rfl fun j m => by rw [if_neg (ne_of_mem_erase m)]
lemma marg1' {ρ : Fin 16 → Space → ℝ} (h : ∀ i, Has (ρ i) 1) (i) (f : Space → ℝ) {a} (k : Has (fun x => ρ i x*f x) a) :
    Has (fun x : X => f (x i)*∏ j, ρ j (x j)) a :=
  (marg1 h i k).to (fun x => by rw [← mul_prod_erase _ _ (mem_univ i)]; ring) rfl
lemma wd {α : Type} [MeasureSpace α] {ρ : α → ℝ} (m : Measurable ρ) (p : ∀ x, 0≤ρ x) (f : α → ℝ) (a) :
    Has (fun x => ρ x*f x) a ↔ Integrable f (volume.withDensity fun x => .ofReal (ρ x)) ∧ ∫ x, f x ∂(volume.withDensity fun x => .ofReal (ρ x)) = a := by
  rw [integrable_withDensity_iff_integrable_smul' m.ennreal_ofReal (by simp),integral_withDensity_eq_integral_toReal_smul m.ennreal_ofReal (by simp)]
  --> ⊢ Has (fun x => ρ x * f x) a ↔ Integrable (fun x => (ENNReal.ofReal (ρ x)).toReal • f x) volume ∧ ∫ (x : α), (ENNReal.ofReal (ρ x)).toReal • f x = a
  simp [Has,p]
lemma marg2 {ρ : Fin 16 → Space → ℝ} (h : ∀ i, Has (ρ i) 1) (m : ∀ i, Measurable (ρ i)) (p : ∀ i x, 0≤ρ i x) {i j} (n : i≠j) {a}
    (k : Has (fun x : Space×Space => ρ i x.1*ρ j x.2*(1/‖x.1-x.2‖)) a) :
    Has (fun x : X => 1/‖x i-x j‖*∏ l, ρ l (x l)) a := by
  let μ := fun i => volume.withDensity fun x => .ofReal (ρ i x)
  have A (i s) (hs : MeasurableSet s) : μ i s = .ofReal (∫ x in s, ρ i x) := by
    rw [ofReal_integral_eq_lintegral_ofReal (h i).1.restrict (.of_forall (p i))]; /-> ⊢ (μ i) s = ∫⁻ (x : Space) in s, ENNReal.ofReal (ρ i x) -/ exact withDensity_apply _ hs
  have P (i) : IsProbabilityMeasure (μ i) := ⟨by rw [A i _ .univ]; /-> n : i✝ ≠ j;  k : Has (fun x => ρ i✝ x.1 * ρ j x.2 * (1 / ‖x.1 - x.2‖)) a  ⊢ ENNReal.ofReal (∫ (x : Space) in Set.univ, ρ i x) = 1 -/ simp [(h i).2]⟩
  have pp (x : X) : 0≤∏ l, ρ l (x l) := prod_nonneg fun _ _ => p _ _
  have B : Measure.pi μ = volume.withDensity fun x : X => .ofReal (∏ l, ρ l (x l)) := by
    refine Measure.pi_eq fun s hs => ?_
    --> s : Fin 16 → Set Space;  hs : ∀ (i : Fin 16), MeasurableSet (s i)
    --> ⊢ (volume.withDensity fun x => ENNReal.ofReal (∏ l, ρ l (x l))) (Set.univ.pi s) = ∏ i, (μ i) (s i)
    rw [withDensity_apply _ (.univ_pi hs),← ofReal_integral_eq_lintegral_ofReal (hprod h).1.restrict (.of_forall pp),volume_pi,Measure.restrict_pi_pi,integral_fintype_prod_eq_prod,ENNReal.ofReal_prod_of_nonneg fun i _ => integral_nonneg (p i)]
    --> ⊢ ∏ i, ENNReal.ofReal (∫ (x : Space) in s i, ρ i x ∂volume) = ∏ i, (μ i) (s i)
    exact prod_congr rfl fun i _ => (A i _ (hs i)).symm
  have C := (ProbabilityTheory.iIndepFun_pi (μ:=μ) (X:=fun _ x => x) fun _ => aemeasurable_id).indepFun n
  --> C : ProbabilityTheory.IndepFun (fun ω => ω i) (fun ω => ω j) (Measure.pi μ)
  rw [ProbabilityTheory.indepFun_iff_map_prod_eq_prod_map_map (measurable_pi_apply i).aemeasurable (measurable_pi_apply j).aemeasurable] at C
  --> C : Measure.map (fun ω => (ω i, ω j)) (Measure.pi μ) = (Measure.map (fun f => f i) (Measure.pi μ)).prod (Measure.map (fun f => f j) (Measure.pi μ))
  erw [(measurePreserving_eval μ i).map_eq,(measurePreserving_eval μ j).map_eq,prod_withDensity (m i).ennreal_ofReal (m j).ennreal_ofReal] at C
  --> C : … = (volume.prod volume).withDensity fun z => ENNReal.ofReal (ρ i z.1) * ENNReal.ofReal (ρ j z.2)
  simp only [← ENNReal.ofReal_mul (p _ _)] at C
  --> C : … = (volume.prod volume).withDensity fun z => ENNReal.ofReal (ρ i z.1 * ρ j z.2)
  rw [wd (by fun_prop) (fun _ => mul_nonneg (p _ _) (p _ _)),Measure.volume_eq_prod,← C,
    integrable_map_measure (Measurable.aestronglyMeasurable (by fun_prop)) (Measurable.aemeasurable (by fun_prop)),
    integral_map (Measurable.aemeasurable (by fun_prop)) (Measurable.aestronglyMeasurable (by fun_prop)),B] at k
  --> k : Integrable ((fun x => 1 / ‖x.1 - x.2‖) ∘ fun ω => (ω i, ω j)) (volume.withDensity fun x => ENNReal.ofReal (∏ l, ρ l (x l))) ∧ (∫ (x : Fin 16 → Space), 1 / ‖(x i, x j).1 - (x i, x j).2‖ ∂volume.withDensity fun x => ENNReal.ofReal (∏ l, ρ l (x l))) = a
  exact ((wd (by fun_prop) pp (fun x : X => 1/‖x i-x j‖) a).2 k).to (fun _ => mul_comm _ _) rfl
def Y (c : ℕ) := vec (ny c)
def V (x : X) : ℝ := (∑ i, ((∑ j ∈ Iio i, 1/‖x i-x j‖) - ∑ c ∈ range 7, nz c*(1/‖x i-Y c‖)))+en
lemma hV {f : X → ℝ} {n} {J : Fin 16 → Fin 16 → ℝ} {U : Fin 16 → ℕ → ℝ} (h : Has f n)
    (a : ∀ i j, i≠j → Has (fun x : X => 1/‖x i-x j‖*f x) (J i j)) (b : ∀ i c, Has (fun x : X => 1/‖x i-Y c‖*f x) (U i c)) :
    Has (fun x => V x*f x) ((∑ i, ((∑ j ∈ Iio i, J i j)-∑ c ∈ range 7, nz c*U i c))+en*n) :=
  ((Has.sum univ fun i _ => (Has.sum (Iio i) fun j m => a i j (mem_Iio.1 m).ne').sub (Has.sum (range 7) fun c _ => (b i c).mul (nz c))).add (h.mul en)).to
    (fun x => by simp only [V,add_mul,sum_mul,sub_mul,mul_assoc]) rfl
structure Test (f : X → ℝ) : Prop where
  s : ContDiff ℝ (⊤:ℕ∞) f
  k : HasCompactSupport f
def r1 (x : Space) := G 1 0 x/vol 1
lemma r1p (x) : 0<r1 x := div_pos (Gpos ..) (volp one_pos)
lemma r1h : Has r1 1 := ((g0 one_pos 0).div (vol 1)).to (fun _ => rfl) (div_self (volp one_pos).ne').symm
lemma Test.k2 {f} (t : Test f) : HasCompactSupport fun x => f x^2 := t.k.comp_left (g:=fun x : ℝ => x^2) (by simp)
lemma Test.dom {f w : X → ℝ} (t : Test f) (h : Integrable fun x : X => w x*∏ i, r1 (x i)) : Integrable fun x => w x*f x^2 := by
  have p (x : X) : ∏ i, r1 (x i) ≠ 0 := (prod_pos fun _ _ => r1p _).ne'
  have c : Continuous fun x : X => f x^2*(∏ i, r1 (x i))⁻¹ := (t.s.continuous.pow 2).mul (Continuous.inv₀ (by unfold r1; fun_prop) p)
  obtain ⟨C,b⟩ := c.bounded_above_of_compact_support t.k2.mul_right
  --> C : ℝ;  b : ∀ (x : X), ‖f x ^ 2 * (∏ i, r1 (x i))⁻¹‖ ≤ C
  exact (h.bdd_mul c.aestronglyMeasurable (.of_forall b)).congr (.of_forall fun x => by have := p x; dsimp only; /-> x : X;  this : ∏ i, r1 (x i) ≠ 0  ⊢ f x ^ 2 * (∏ i, r1 (x i))⁻¹ * (w x * ∏ i, r1 (x i)) = w x * f x ^ 2 -/ field_simp)
lemma Test.ic {f w : X → ℝ} (t : Test f) (h : Continuous w) : Integrable fun x => w x*f x^2 :=
  (h.mul (t.s.continuous.pow 2)).integrable_of_hasCompactSupport t.k2.mul_left
lemma Test.i2 {f} (t : Test f) : Integrable fun x => f x^2 := by simpa using t.ic (continuous_const (y:=1))
lemma Test.iN {f} (t : Test f) (i y) : Integrable fun x : X => 1/‖x i-y‖*f x^2 :=
  t.dom (marg1' (fun _ => r1h) i (fun x => 1/‖x-y‖) (((gV one_pos 0 y).div (vol 1)).to (fun x => by unfold r1; ring) rfl)).1
lemma Test.iV {f} (t : Test f) : Integrable fun x => V x*f x^2 := by
  have a (i j) (n : i≠j) : Integrable fun x : X => 1/‖x i-x j‖*f x^2 :=
    t.dom (marg2 (fun _ => r1h) (fun _ => by unfold r1; fun_prop) (fun _ x => (r1p x).le) n (((gJ one_pos one_pos 0 0).div (vol 1^2)).to (fun x => by unfold r1; ring) rfl)).1
  exact (hV (has t.i2) (fun i j n => has (a i j n)) fun i c => has (t.iN i (Y c))).1
def e3 (k : Fin 3) : Space := EuclideanSpace.single k 1
def ev (i : Fin 16) (k : Fin 3) : X := Pi.single i (e3 k)
lemma Test.cd {f} (t : Test f) (v) : Continuous fun x => fderiv ℝ f x v := (t.s.continuous_fderiv (by simp)).clm_apply continuous_const
lemma Test.iD {f} (t : Test f) (v) : Integrable fun x => fderiv ℝ f x v^2 :=
  by
  have k : HasCompactSupport fun x => fderiv ℝ f x v := t.k.fderiv_apply ℝ v
  simp only [sq]
  --> ⊢ Integrable (fun x => (fderiv ℝ f x) v * (fderiv ℝ f x) v) volume
  exact ((t.cd v).mul (t.cd v)).integrable_of_hasCompactSupport k.mul_left
def TT (f : X → ℝ) (i : Fin 16) := ∑ k, ∫ x, fderiv ℝ f x (ev i k)^2
def QQ (f : X → ℝ) := (∑ i, TT f i)/2+∫ x, V x*f x^2
lemma potV (x) : particles.potential x = V x := by
  have n : nuclei = [(nz 0,Y 0),(nz 1,Y 1),(nz 2,Y 2),(nz 3,Y 3),(nz 4,Y 4),(nz 5,Y 5),(nz 6,Y 6)] := by
    simp [nuclei,nz,Y,vec,ny,pick]
  have c : (![-1,-1,-1,-1,-1,-1,-1,-1,-1,-1,-1,-1,-1,-1,-1,-1] : Fin 16 → ℝ) = fun _ => -1 := by ext i; /-> i : Fin (Nat.succ 15)  ⊢ ![-1, -1, -1, -1, -1, -1, -1, -1, -1, -1, -1, -1, -1, -1, -1, -1] i = -1 -/ fin_cases i <;> rfl
  --> c : ![-1, -1, -1, -1, -1, -1, -1, -1, -1, -1, -1, -1, -1, -1, -1, -1] = fun x => -1
  simp only [particles,moving,c,V,n]; refine congrArg₂ _ (sum_congr rfl fun i _ => ?_) ?_
  --> i : Fin 16;  x✝ : i ∈ univ
  --> ⊢ ∑ x_1 < i, -1 * -1 / ‖x i - x x_1‖ + (List.map (fun n => -1 * n.1 / ‖x i - n.2‖) [(nz 0, Y 0), (nz 1, Y 1), (nz 2, Y 2), (nz 3, Y 3), (nz 4, Y 4), (nz 5, Y 5), (nz 6, Y 6)]).sum = ∑ j < i, 1 / ‖x i - x j‖ - ∑ c ∈ range 7, nz c * (1 / ‖x i - Y c‖)
  · simp [sum_range_succ]; /-> ⊢ ∑ x_1 < i, ‖x i - x x_1‖⁻¹ + (-nz 0 / ‖x i - Y 0‖ + (-nz 1 / ‖x i - Y 1‖ + (-nz 2 / ‖x i - Y 2‖ + (-nz 3 / ‖x i - Y 3‖ + (-nz 4 / ‖x i - Y 4‖ + (-nz 5 / ‖x i - Y 5‖ + -nz 6 / ‖x i - Y 6‖)))))) = ∑ x_1 < i, ‖x i - x x_1‖⁻¹ - (nz 0 * ‖x i - Y 0‖⁻¹ + nz 1 * ‖x i - Y 1‖⁻¹ + nz 2 * ‖x i - Y 2‖⁻¹ + nz 3 * ‖x i - Y 3‖⁻¹ + nz 4 * ‖x i - Y 4‖⁻¹ + nz 5 * ‖x i - Y 5‖⁻¹ + nz 6 * ‖x i - Y 6‖⁻¹) -/ ring
  --> ⊢ nuclearRepulsion [(nz 0, Y 0), (nz 1, Y 1), (nz 2, Y 2), (nz 3, Y 3), (nz 4, Y 4), (nz 5, Y 5), (nz 6, Y 6)] = en
  · simp only [en,vn]; simp [nuclearRepulsion,sum_range_succ,Y]; ring
lemma Test.en {f} (t : Test f) : particles.energy f = QQ f := by
  have m (i) : particles.mass i = 1 := by fin_cases i <;> rfl
  exact ((((Has.sum univ fun i _ => Has.sum univ fun k _ => has (t.iD (ev i k))).div 2).add (has t.iV)).to
    (fun x => by simp only [kinetic,m,potV,mul_one,sum_div,ev,e3]) rfl).2
def PD (f : Space → ℝ) (k : Fin 3) (g : Space → ℝ) := ∀ x, HasDerivAt (fun t : ℝ => f (x+t•e3 k)) (g x) 0
lemma pdc (y : Space) (k) : PD (fun x => x k-y k) k fun _ => 1 := fun x => by
  --> ⊢ HasDerivAt (fun t => (fun x => x.ofLp k - y.ofLp k) (x + t • e3 k)) ((fun x => 1) x) 0
  simpa [e3] using ((hasDerivAt_id' (0:ℝ)).const_add (x k)).sub_const (y k)
lemma pdn (y : Space) (k) : PD (fun x => ‖x-y‖^2) k fun x => 2*(x k-y k) := fun x =>
  ((((hasDerivAt_id' (0:ℝ)).smul_const (e3 k)).const_add x).sub_const y).norm_sq.congr_deriv (by simp [e3,EuclideanSpace.inner_single_right])
lemma pdG (a y k) : PD (G a y) k (dG a y k) := fun x =>
  ((pdn y k x).const_mul a).neg.exp.congr_deriv (by simp [dG,G]; /-> ⊢ Real.exp (-(a * ‖x - y‖ ^ 2)) * (a * (2 * (x.ofLp k - y.ofLp k))) = 2 * a * (x.ofLp k - y.ofLp k) * Real.exp (-(a * ‖x - y‖ ^ 2)) -/ ring)
lemma pair {n} (f : Fin n → Fin n → ℝ) (h : ∀ i j, f i j=f j i) : ∑ i, ∑ j, f i j = 2*(∑ i, ∑ j ∈ Iio i, f i j)+∑ i, f i i := …  -- left out, as it's much like another proof
def Bd (E : ℝ) (f : X → ℝ) := E*(∫ x, f x^2) ≤ QQ f
lemma bsym {E} (H : ∀ f, particles.IsState f → E ≤ particles.energy f) {f} (t : Test f)
    (s : ∀ (σ : Equiv.Perm (Fin 16)) x, f (x∘σ)=f x) : Bd E f := by
  rcases (integral_nonneg (μ:=volume) (f:=fun x => f x^2) fun x => sq_nonneg (f x)).eq_or_lt with z|p
  --> z : 0 = ∫ (x : X), f x ^ 2
  · have a := (integral_eq_zero_iff_of_nonneg (fun x => sq_nonneg (f x)) t.i2).1 z.symm
    --> a : (fun x => f x ^ 2) =ᵐ[volume] 0
    have b := ((t.s.continuous.pow 2).ae_eq_iff_eq volume continuous_const).1 a
    --> b : f ^ 2 = fun x => Real.zero✝
    have : f = fun _ => 0 := funext fun x => pow_eq_zero_iff two_ne_zero |>.1 (show f x^2=0 from congrFun b x)
    --> this : f = fun x => 0
    simp [this,Bd,QQ,TT]
  --> p : 0 < ∫ (x : X), f x ^ 2
  obtain ⟨c,hc⟩ : ∃ c : ℝ, c^2=(∫ x, f x^2)⁻¹ := ⟨_,Real.sq_sqrt (inv_pos.2 p).le⟩
  have u : Test fun x => c*f x := ⟨contDiff_const.mul t.s,t.k.mul_left⟩
  have h := H _ ⟨u.s,u.k,fun i j _ _ x => by
    --> i j : Fin 16;  x✝¹ : i ≠ j
    --> x✝ : ![0, 0, 0, 0, 0, 0, 0, 0, 0, 0, 0, 0, 0, 0, 0, 0] i = ![0, 0, 0, 0, 0, 0, 0, 0, 0, 0, 0, 0, 0, 0, 0, 0] j
    --> x : Fin 16 → Space
    --> ⊢ (fun x => c * f x) (x ∘ ⇑(Equiv.swap i j)) = if ![0, 0, 0, 0, 0, 0, 0, 0, 0, 0, 0, 0, 0, 0, 0, 0] i ∈ [0] then (fun x => c * f x) x else -(fun x => c * f x) x
    rw [if_pos (by fin_cases i <;> exact List.mem_singleton.2 rfl)]; simp only [s],by simp only [mul_pow,integral_const_mul,hc]; /-> ⊢ (∫ (x : X), f x ^ 2)⁻¹ * ∫ (a : Fin 16 → Space), f a ^ 2 = 1 -/ exact inv_mul_cancel₀ p.ne'⟩
  --> h : E ≤ particles.energy fun x => c * f x
  have e : QQ (fun x => c*f x) = c^2*QQ f := by
    simp only [QQ,TT,fderiv_const_mul (t.s.differentiable (by simp) _),ContinuousLinearMap.smul_apply,smul_eq_mul,mul_pow,mul_left_comm (V _),integral_const_mul,← mul_sum]; /-> ⊢ (c ^ 2 * ∑ i, ∑ i_1, ∫ (a : X), (fderiv ℝ f a) (ev i i_1) ^ 2) / 2 + c ^ 2 * ∫ (a : X), V a * f a ^ 2 = c ^ 2 * ((∑ i, ∑ k, ∫ (x : X), (fderiv ℝ f x) (ev i k) ^ 2) / 2 + ∫ (x : X), V x * f x ^ 2) -/ ring
  rw [u.en,e,hc] at h
  --> h : E ≤ (∫ (x : X), f x ^ 2)⁻¹ * QQ f
  exact (le_inv_mul_iff₀' p).1 h
lemma Vp (σ : Equiv.Perm (Fin 16)) (x : X) : V (x∘σ)=V x := by
  have a (x : X) := pair (fun i j => 1/‖x i-x j‖) fun i j => by rw [norm_sub_rev]
  --> a : ∀ (x : X), ∑ i, ∑ j, 1 / ‖x i - x j‖ = 2 * ∑ i, ∑ j < i, 1 / ‖x i - x j‖ + ∑ i, 1 / ‖x i - x i‖
  have b := a (x∘σ); have c := a x
  --> b : ∑ i, ∑ j, 1 / ‖(x ∘ ⇑σ) i - (x ∘ ⇑σ) j‖ = 2 * ∑ i, ∑ j < i, 1 / ‖(x ∘ ⇑σ) i - (x ∘ ⇑σ) j‖ + ∑ i, 1 / ‖(x ∘ ⇑σ) i - (x ∘ ⇑σ) i‖
  --> c : ∑ i, ∑ j, 1 / ‖x i - x j‖ = 2 * ∑ i, ∑ j < i, 1 / ‖x i - x j‖ + ∑ i, 1 / ‖x i - x i‖
  have d : ∑ i, ∑ j, 1/‖x (σ i)-x (σ j)‖ = ∑ i, ∑ j, 1/‖x i-x j‖ := Fintype.sum_equiv σ _ _ fun i => Fintype.sum_equiv σ _ _ fun _ => rfl
  have e := Equiv.sum_comp σ fun i => ∑ c ∈ range 7, nz c*(1/‖x i-Y c‖)
  --> e : ∑ i, ∑ c ∈ range 7, nz c * (1 / ‖x (σ i) - Y c‖) = ∑ i, ∑ c ∈ range 7, nz c * (1 / ‖x i - Y c‖)
  simp only [V,sum_sub_distrib,Function.comp,sub_self] at *; linarith
lemma perm {f} (t : Test f) (σ : Equiv.Perm (Fin 16)) : Test (fun x => f (x∘σ)) ∧ QQ (fun x => f (x∘σ))=QQ f ∧ ∫ x : X, f (x∘σ)^2 = ∫ x, f x^2 := by
  let L : X ≃L[ℝ] X := (LinearEquiv.funCongrLeft ℝ Space σ).toContinuousLinearEquiv
  have I (g : X → ℝ) : ∫ x : X, g (x∘σ) = ∫ x, g x :=
    (volume_measurePreserving_piCongrLeft (fun _ : Fin 16 => Space) σ).symm.integral_comp' g
  refine ⟨⟨t.s.comp L.contDiff,t.k.comp_homeomorph L.toHomeomorph⟩,?_,I fun x => f x^2⟩
  --> ⊢ (QQ fun x => f (x ∘ ⇑σ)) = QQ f
  have a := I fun x => V x*f x^2
  --> a : ∫ (x : X), V (x ∘ ⇑σ) * f (x ∘ ⇑σ) ^ 2 = ∫ (x : X), V x * f x ^ 2
  simp only [Vp] at a
  --> a : ∫ (x : X), V x * f (x ∘ ⇑σ) ^ 2 = ∫ (x : X), V x * f x ^ 2
  unfold QQ; rw [a,← Equiv.sum_comp σ]; congr 2
  --> ⊢ ∑ i, TT (fun x => f (x ∘ ⇑σ)) (σ i) = ∑ i, TT f i
  refine sum_congr rfl fun i _ => sum_congr rfl fun k _ => ?_
  --> i : Fin 16;  x✝¹ : i ∈ univ;  k : Fin 3;  x✝ : k ∈ univ
  --> ⊢ ∫ (x : X), (fderiv ℝ (fun x => f (x ∘ ⇑σ)) x) (ev (σ i) k) ^ 2 = ∫ (x : X), (fderiv ℝ f x) (ev i k) ^ 2
  rw [← I fun x => fderiv ℝ f x (ev i k)^2]
  --> ⊢ ∫ (x : X), (fderiv ℝ (fun x => f (x ∘ ⇑σ)) x) (ev (σ i) k) ^ 2 = ∫ (x : X), (fderiv ℝ f (x ∘ ⇑σ)) (ev i k) ^ 2
  refine integral_congr_ae (.of_forall fun x => ?_)
  --> x : X  ⊢ (fun x => …) x = (fun x => (fderiv ℝ f (x ∘ ⇑σ)) (ev i k) ^ 2) x
  change fderiv ℝ (f ∘ L) x _^2 = fderiv ℝ f (L x) _^2
  --> ⊢ (fderiv ℝ (f ∘ ⇑L) x) (ev (σ i) k) ^ 2 = (fderiv ℝ f (L x)) (ev i k) ^ 2
  have : L (ev (σ i) k) = ev i k := by funext j; change ev (σ i) k (σ j) = _; /-> j : Fin 16  ⊢ ev (σ i) k (σ j) = ev i k j -/ simp [ev,Pi.single_apply]
  rw [L.comp_right_fderiv,← this]; /-> ⊢ (fderiv ℝ f (L x) ∘SL ↑L) (ev (σ i) k) ^ 2 = (fderiv ℝ f (L x)) (L (ev (σ i) k)) ^ 2 -/ rfl
lemma dct {F : ℕ → X → ℝ} {S w : X → ℝ} (i : ∀ n, Integrable fun x => w x*F n x^2) (j : Integrable fun x => w x*S x)
    (b : ∀ n x, F n x^2≤ S x) (l : ∀ x, Tendsto (fun n => F n x^2) atTop (𝓝 (S x))) :
    Tendsto (fun n => ∫ x, w x*F n x^2) atTop (𝓝 (∫ x, w x*S x)) :=
  tendsto_integral_of_dominated_convergence _ (fun n => (i n).1) j.norm (fun n => .of_forall fun x => by
    --> ⊢ ‖w x * F n x ^ 2‖ ≤ ‖w x * S x‖
    rw [norm_mul,norm_mul,Real.norm_of_nonneg (sq_nonneg _)]; gcongr; exact (b n x).trans (le_abs_self _)) (.of_forall fun x => (l x).const_mul _)
lemma blim {E K} {F : ℕ → X → ℝ} {S : X → ℝ} {k : ℕ → ℝ} (t : ∀ n, Test (F n)) (h : ∀ n, Bd E (F n)) (i : Integrable S) (j : Integrable fun x => V x*S x)
    (b : ∀ n x, F n x^2≤ S x) (l : ∀ x, Tendsto (fun n => F n x^2) atTop (𝓝 (S x)))
    (a : ∀ n, ∑ i, TT (F n) i ≤ k n) (c : Tendsto k atTop (𝓝 K)) : E*(∫ x, S x) ≤ K/2+∫ x, V x*S x := by
  have d := dct (w:=fun _ => 1) (fun n => (t n).i2.const_mul 1) (i.const_mul 1) b l
  --> d : Tendsto (fun n => ∫ (x : X), 1 * F n x ^ 2) atTop (𝓝 (∫ (x : X), 1 * S x))
  simp only [one_mul] at d
  --> d : Tendsto (fun n => ∫ (x : X), F n x ^ 2) atTop (𝓝 (∫ (x : X), S x))
  refine le_of_tendsto_of_tendsto' (d.const_mul E) ((c.div_const 2).add (dct (fun n => (t n).iV) j b l)) fun n => le_trans (h n) ?_
  --> n : ℕ  ⊢ QQ (F n) ≤ k n / 2 + ∫ (x : X), V x * F n x ^ 2
  unfold QQ; /-> ⊢ (∑ i, TT (F n) i) / 2 + ∫ (x : X), V x * F n x ^ 2 ≤ k n / 2 + ∫ (x : X), V x * F n x ^ 2 -/ linarith [a n]
lemma eps : ∃ e : ℕ → ℝ, (∀ n, 0<e n) ∧ (∀ n, e n≤1) ∧ Tendsto e atTop (𝓝 0) := …  -- left out, as it's much like another proof
lemma bfam {E} (H : ∀ f, particles.IsState f → E ≤ particles.energy f) {ι : Type} [Fintype ι] (f : ι → X → ℝ) (t : ∀ a, Test (f a))
    (s : ∀ (σ : Equiv.Perm (Fin 16)) x, ∑ a, f a (x∘σ)^2=∑ a, f a x^2) : E*(∑ a, ∫ x, f a x^2) ≤ ∑ a, QQ (f a) := by
  obtain ⟨e,p,-,l⟩ := eps
  --> e : ℕ → ℝ;  p : ∀ (n : ℕ), 0 < e n;  l : Tendsto e atTop (𝓝 0)
  let S := fun x => ∑ a, f a x^2
  have S0 (x) : 0≤ S x := sum_nonneg fun _ _ => sq_nonneg _
  have P (n x) : 0<S x+e n^2 := add_pos_of_nonneg_of_pos (S0 x) (pow_pos (p n) 2)
  let F := fun n x => √(S x+e n^2)-e n
  have T (n) : Test (F n) := by
    refine ⟨(((ContDiff.sum fun a _ => (t a).s.pow 2).add contDiff_const).sqrt fun x => (P n x).ne').sub contDiff_const,
      .intro (isCompact_iUnion fun a => (t a).k) fun x hx => ?_⟩
    --> x : X;  hx : x ∉ ⋃ i, tsupport (f i)  ⊢ F n x = 0
    have this (a) : f a x=0 := image_eq_zero_of_notMem_tsupport fun h => hx (Set.mem_iUnion.2 ⟨a,h⟩)
    simp [F,S,this,(p n).le]
  have A : Has S _ := Has.sum univ fun a _ => has (t a).i2
  --> A : Has S (∑ i, ∫ (x : X), f i x ^ 2)
  have B : Has (fun x => V x*S x) _ := (Has.sum univ fun a _ => has (t a).iV).to (fun x => mul_sum ..) rfl
  --> B : Has (fun x => V x * S x) (∑ i, ∫ (x : X), V x * f i x ^ 2)
  have := blim (K:=∑ i, ∑ a, TT (f a) i) T (fun n => bsym H (T n) fun σ x => by simp only [F,S,s]) A.1 B.1 ?_ ?_ ?_ tendsto_const_nhds
  --> this : E * ∫ (x : X), S x ≤ (∑ i, ∑ a, TT (f a) i) / 2 + ∫ (x : X), V x * S x
  · rw [A.2,B.2,sum_comm,sum_div,← sum_add_distrib] at this; /-> this : E * ∑ i, ∫ (x : X), f i x ^ 2 ≤ ∑ x, ((∑ x_1, TT (f x) x_1) / 2 + ∫ (x_1 : X), V x_1 * f x x_1 ^ 2) -/ exact this
  --> ⊢ ∀ (n : ℕ) (x : X), F n x ^ 2 ≤ S x
  · intro n x
    --> n : ℕ;  x : X
    have : e n≤√(S x+e n^2) := Real.le_sqrt_of_sq_le (by linarith [S0 x])
    simp only [F]; /-> ⊢ (√(S x + e n ^ 2) - e n) ^ 2 ≤ S x -/ nlinarith [Real.sq_sqrt (P n x).le,p n]
  --> ⊢ ∀ (x : X), Tendsto (fun n => F n x ^ 2) atTop (𝓝 (S x))
  · intro x
    --> x : X
    simpa [Real.sq_sqrt (S0 x)] using (((l.pow 2).const_add (S x)).sqrt.sub l).pow 2
  --> ⊢ ∀ (n : ℕ), ∑ i, TT (F n) i ≤ ∑ i, ∑ a, TT (f a) i
  · refine fun n => sum_le_sum fun i _ => ?_
    --> n : ℕ;  i : Fin 16;  x✝ : i ∈ univ  ⊢ TT (F n) i ≤ ∑ a, TT (f a) i
    unfold TT; rw [sum_comm]; refine sum_le_sum fun k _ => ?_
    --> k : Fin 3;  x✝ : k ∈ univ
    --> ⊢ ∫ (x : X), (fderiv ℝ (F n) x) (ev i k) ^ 2 ≤ ∑ x, ∫ (x_1 : X), (fderiv ℝ (f x) x_1) (ev i k) ^ 2
    generalize ev i k = v
    --> v : X  ⊢ ∫ (x : X), (fderiv ℝ (F n) x) v ^ 2 ≤ ∑ x, ∫ (x_1 : X), (fderiv ℝ (f x) x_1) v ^ 2
    refine (has ((T n).iD v)).le (Has.sum univ fun a _ => has ((t a).iD v)) fun x => ?_
    --> x : X  ⊢ (fderiv ℝ (F n) x) v ^ 2 ≤ ∑ i, (fderiv ℝ (f i) x) v ^ 2
    have d : HasFDerivAt (F n) _ x := (((HasFDerivAt.fun_sum (u:=univ) fun a _ => (((t a).s.differentiable (by simp) x).hasFDerivAt.pow 2)).add_const (e n^2)).sqrt (P n x).ne').sub_const (e n)
    --> d : HasFDerivAt (F n) ((1 / (2 * √(∑ i, f i x ^ 2 + e n ^ 2))) • ∑ i, (2 • f i x ^ (2 - 1)) • fderiv ℝ (f i) x) x
    have : fderiv ℝ (F n) x v = (∑ a, f a x*fderiv ℝ (f a) x v)/√(S x+e n^2) := by
      rw [d.fderiv]; simp [S,mul_assoc,← mul_sum]; /-> ⊢ (√(∑ i, f i x ^ 2 + e n ^ 2))⁻¹ * ∑ i, f i x * (fderiv ℝ (f i) x) v = (∑ a, f a x * (fderiv ℝ (f a) x) v) / √(∑ a, f a x ^ 2 + e n ^ 2) -/ ring
    rw [this,div_pow,Real.sq_sqrt (P n x).le,div_le_iff₀' (P n x)]
    --> ⊢ (∑ a, f a x * (fderiv ℝ (f a) x) v) ^ 2 ≤ (S x + e n ^ 2) * ∑ i, (fderiv ℝ (f i) x) v ^ 2
    refine (sum_mul_sq_le_sq_mul_sq _ _ _).trans (mul_le_mul_of_nonneg_right (le_add_of_nonneg_right (sq_nonneg _)) (by positivity))
lemma btest {E} (H : ∀ f, particles.IsState f → E ≤ particles.energy f) {f} (t : Test f) : Bd E f := by
  obtain ⟨I⟩ := nonempty_fintype (Equiv.Perm (Fin 16))
  --> I : Fintype (Equiv.Perm (Fin 16))
  have h := bfam H (fun (σ : Equiv.Perm (Fin 16)) x => f (x∘σ)) (fun σ => (perm t σ).1) fun σ x => Fintype.sum_equiv (Equiv.mulLeft σ) _ _ fun _ => rfl
  --> h : E * ∑ a, ∫ (x : X), f (x ∘ ⇑a) ^ 2 ≤ ∑ a, QQ fun x => f (x ∘ ⇑a)
  simp only [(perm t _).2.1,(perm t _).2.2,sum_const,nsmul_eq_mul] at h
  --> h : E * (↑(#univ) * ∫ (x : X), f x ^ 2) ≤ ↑(#univ) * QQ f
  rw [mul_left_comm] at h
  --> h : ↑(#univ) * (E * ∫ (x : X), f x ^ 2) ≤ ↑(#univ) * QQ f
  exact le_of_mul_le_mul_left h (Nat.cast_pos.2 (card_pos.2 ⟨1,mem_univ _⟩))
lemma ball {E} (H : ∀ f, Test f → Bd E f) {f : X → ℝ} (s : ContDiff ℝ (⊤:ℕ∞) f) (i : Integrable fun x => f x^2)
    (j : Integrable fun x => V x*f x^2) (d : ∀ i k, Integrable fun x => fderiv ℝ f x (ev i k)^2) : Bd E f := by
  obtain ⟨e,p,p1,l⟩ := eps
  --> e : ℕ → ℝ;  p : ∀ (n : ℕ), 0 < e n;  p1 : ∀ (n : ℕ), e n ≤ 1;  l : Tendsto e atTop (𝓝 0)
  obtain ⟨c,t,c0,c1⟩ : ∃ c, Test c ∧ c 0=1 ∧ ∀ x, c x^2≤1 := by
    let b : ContDiffBump (0:X) := ⟨1,2,one_pos,one_lt_two⟩
    exact ⟨b,⟨b.contDiff,b.hasCompactSupport⟩,b.one_of_mem_closedBall (by simp [b]),fun x => pow_le_one₀ b.nonneg b.le_one⟩
  let F := fun n (x : X) => c (e n•x)*f x
  have T (n) : Test (F n) := ⟨(t.s.comp (contDiff_const_smul _)).mul s,(t.k.comp_smul (p n).ne').mul_right⟩
  have L {g : X → ℝ} (h : Continuous g) (x : X) : Tendsto (fun n => g (e n•x)) atTop (𝓝 (g 0)) :=
    (h.tendsto 0).comp (by simpa using l.smul_const x)
  have b (x) (y : ℝ) : (c x*y)^2≤y^2 := by rw [mul_pow]; /-> ⊢ c x ^ 2 * y ^ 2 ≤ y ^ 2 -/ exact mul_le_of_le_one_left (sq_nonneg _) (c1 _)
  refine blim T (fun n => H _ (T n)) i j (fun n x => b _ _) (fun x => by simpa [c0] using ((L t.s.continuous x).mul_const (f x)).pow 2) (fun n => le_rfl)
    (tendsto_finset_sum _ fun a _ => tendsto_finset_sum _ fun k _ => ?_)
  --> a : Fin 16;  x✝¹ : a ∈ univ;  k : Fin 3;  x✝ : k ∈ univ
  --> ⊢ Tendsto (fun n => ∫ (x : X), (fderiv ℝ (F n) x) (ev a k) ^ 2) atTop (𝓝 (∫ (x : X), (fderiv ℝ f x) (ev a k) ^ 2))
  have d := d a k
  --> d : Integrable (fun x => (fderiv ℝ f x) (ev a k) ^ 2) volume
  generalize ev a k = v at d ⊢
  --> v : X;  d : Integrable (fun x => (fderiv ℝ f x) v ^ 2) volume
  --> ⊢ Tendsto (fun n => ∫ (x : X), (fderiv ℝ (F n) x) v ^ 2) atTop (𝓝 (∫ (x : X), (fderiv ℝ f x) v ^ 2))
  obtain ⟨C,hC⟩ := (t.cd v).bounded_above_of_compact_support (t.k.fderiv_apply ℝ v)
  --> C : ℝ;  hC : ∀ (x : X), ‖(fderiv ℝ c x) v‖ ≤ C
  have D (n x) : fderiv ℝ (F n) x v = c (e n•x)*fderiv ℝ f x v+f x*(e n*fderiv ℝ c (e n•x) v) := by
    have q : HasFDerivAt (F n) _ x := ((t.s.differentiable (by simp) _).hasFDerivAt.comp x ((hasFDerivAt_id (𝕜:=ℝ) x).const_smul (e n))).mul (s.differentiable (by simp) x).hasFDerivAt
    --> q : HasFDerivAt (F n) ((c ∘ (e n • id)) x • fderiv ℝ f x + f x • fderiv ℝ c ((e n • id) x) ∘SL (e n • ContinuousLinearMap.id ℝ X)) x
    rw [q.fderiv]; /-> ⊢ ((c ∘ (e n • id)) x • fderiv ℝ f x + f x • fderiv ℝ c ((e n • id) x) ∘SL (e n • ContinuousLinearMap.id ℝ X)) v = … -/ simp
  refine tendsto_integral_of_dominated_convergence (fun x => 2*(fderiv ℝ f x v^2+f x^2*C^2)) (fun n => ((T n).iD v).1) ((d.add (i.mul_const _)).const_mul 2) (fun n => .of_forall fun x => ?_) (.of_forall fun x => ?_)
  --> n : ℕ;  x : X  ⊢ ‖(fderiv ℝ (F n) x) v ^ 2‖ ≤ 2 * ((fderiv ℝ f x) v ^ 2 + f x ^ 2 * C ^ 2)
  · rw [Real.norm_of_nonneg (sq_nonneg _),D]
    --> ⊢ (c (e n • x) * (fderiv ℝ f x) v + f x * (e n * (fderiv ℝ c (e n • x)) v)) ^ 2 ≤ …
    refine add_sq_le.trans (mul_le_mul_of_nonneg_left (add_le_add (b _ _) ?_) two_pos.le)
    --> ⊢ (f x * (e n * (fderiv ℝ c (e n • x)) v)) ^ 2 ≤ f x ^ 2 * C ^ 2
    rw [mul_pow]; refine mul_le_mul_of_nonneg_left (sq_le_sq.2 ?_) (sq_nonneg _)
    --> ⊢ |e n * (fderiv ℝ c (e n • x)) v| ≤ |C|
    rw [abs_mul,abs_of_pos (p n)]
    --> ⊢ e n * |(fderiv ℝ c (e n • x)) v| ≤ |C|
    exact (mul_le_of_le_one_left (abs_nonneg _) (p1 n)).trans ((hC _).trans (le_abs_self _))
  --> x : X  ⊢ Tendsto (fun n => (fderiv ℝ (F n) x) v ^ 2) atTop (𝓝 ((fderiv ℝ f x) v ^ 2))
  · simpa [D,c0] using (((L t.s.continuous x).mul_const (fderiv ℝ f x v)).add ((l.mul (L (t.cd v) x)).const_mul (f x))).pow 2
def lc (i : ℕ) (g : ℕ → ℝ) := (∑ a ∈ range nb, bc i a*g a)/√(bN i)
lemma hlc {α : Type} [MeasureSpace α] {i} (p : 0<bN i) (g : ℕ → α → ℝ) (w : α → ℝ) (M : ℕ → ℕ → ℝ)
    (h : ∀ a<nb, ∀ b<nb, Has (fun x => g a x*g b x*w x) (M a b)) :
    Has (fun x => lc i (g · x)^2*w x) ((∑ a ∈ range nb, ∑ b ∈ range nb, bc i a*bc i b*M a b)/bN i) := by
  refine ((Has.sum _ fun a m => Has.sum _ fun b n => (h a (mem_range.1 m) b (mem_range.1 n)).mul (bc i a*bc i b)).div (bN i)).to (fun x => ?_) rfl
  --> x : α
  --> ⊢ (lc i fun x_1 => g x_1 x) ^ 2 * w x = (∑ i_1 ∈ range nb, ∑ i_2 ∈ range nb, bc i i_1 * bc i i_2 * (g i_1 x * g i_2 x * w x)) / bN i
  rw [lc,div_pow,Real.sq_sqrt p.le,div_mul_eq_mul_div,sq,sum_mul_sum]; simp only [sum_mul]; congr 1
  --> ⊢ ∑ x_1 ∈ range nb, ∑ i_1 ∈ range nb, bc i x_1 * g x_1 x * (bc i i_1 * g i_1 x) * w x = ∑ i_1 ∈ range nb, …
  exact sum_congr rfl fun _ _ => sum_congr rfl fun _ _ => by ring
lemma upp {E} (H : ∀ f, Test f → Bd E f) (A : ∀ a<nb, 0<ba a) (N : ∀ i<16, 0<bN i) : E≤Numerics.upper := by
  let g := fun a => G (ba a) (vec (bp a))
  let u := fun (i : Fin 16) x => lc i (g · x)
  let du := fun (i : Fin 16) k x => lc i fun a => dG (ba a) (vec (bp a)) k x
  have us (i) : ContDiff ℝ (⊤:ℕ∞) (u i) := (ContDiff.sum fun a _ => contDiff_const.mul (Gs _ _)).div_const _
  have C (a b) : cen (ba a) (ba b) (vec (bp a)) (vec (bp b)) = vec (bP a b) := by ext k; simp [cen,veck,bP]; /-> k : Fin 3  ⊢ (ba a + ba b)⁻¹ * (ba a * bp a ↑k) + (ba a + ba b)⁻¹ * (ba b * bp b ↑k) = (ba a * bp a ↑k + ba b * bp b ↑k) / (ba a + ba b) -/ ring
  let K := fun a b => Real.exp (-(ba a*ba b/(ba a+ba b)*bd a b))
  have gg {a b} (h : a<nb) (k : b<nb) (x) : g a x*g b x = K a b*G (ba a+ba b) (vec (bP a b)) x := by
    simp only [g,GG (A a h) (A b k),C,vd]; /-> ⊢ Real.exp (-(ba a * ba b / (ba a + ba b) * ∑ k ∈ range 3, (bp a k - bp b k) ^ 2)) * G (ba a + ba b) (vec (bP a b)) x = … -/ rfl
  have n (i) : Has (fun x => u i x^2) 1 :=
    (hlc (N i i.2) g (fun _ => 1) bS fun a h b k => (gS (A a h) (A b k) (vec (bp a)) (vec (bp b))).to (fun _ => mul_one _) (by rw [vd]; rfl)).to (fun _ => (mul_one _).symm) (div_self (N i i.2).ne').symm
  have v (i c) : Has (fun x => u i x^2*(1/‖x-Y c‖)) (bV i c/bN i) :=
    hlc (N i i.2) g _ _ fun a h b k => ((gV (add_pos (A a h) (A b k)) (vec (bP a b)) (Y c)).mul (K a b)).to
      (fun x => by rw [gg h k]; ring) (by simp only [Y,vd,bS,ovl,K]; /-> i : Fin 16;  c a : ℕ;  h : a < nb;  b : ℕ;  k : b < nb  ⊢ vol (ba a + ba b) * Real.exp (-(ba a * ba b / (ba a + ba b) * bd a b)) * cou (ba a + ba b) (∑ k ∈ range 3, (bP a b k - ny c k) ^ 2) = Real.exp (-(ba a * ba b / (ba a + ba b) * bd a b)) * (vol (ba a + ba b) * cou (ba a + ba b) (∑ k ∈ range 3, (bP a b k - ny c k) ^ 2)) -/ ring)
  have J (i j) : Has (fun x : Space×Space => u i x.1^2*u j x.2^2*(1/‖x.1-x.2‖)) (bJ i j/(bN i*bN j)) := by
    refine (hlc (N i i.2) (fun a (x : Space×Space) => g a x.1) (fun x => u j x.2^2*(1/‖x.1-x.2‖)) (fun a b => bU j a b/bN j) fun a h b k => ?_).to (fun _ => mul_assoc ..) (by simp only [bJ,← mul_div_assoc,← sum_div]; /-> ⊢ (∑ a ∈ range nb, ∑ b ∈ range nb, bc (↑i) a * bc (↑i) b * bU (↑j) a b) / (bN ↑i * bN ↑j) = (∑ i_1 ∈ range nb, ∑ i_2 ∈ range nb, bc (↑i) i_1 * bc (↑i) i_2 * bU (↑j) i_1 i_2) / bN ↑j / bN ↑i -/ ring)
    --> a : ℕ;  h : a < nb;  b : ℕ;  k : b < nb
    --> ⊢ Has (fun x => g a x.1 * g b x.1 * (u j x.2 ^ 2 * (1 / ‖x.1 - x.2‖))) (bU (↑j) a b / bN ↑j)
    refine (hlc (N j j.2) (fun a (x : Space×Space) => g a x.2) (fun x => g a x.1*g b x.1*(1/‖x.1-x.2‖)) (eri a b) fun c l d m => ?_).to (fun _ => by simp only [u]; ring) rfl
    --> c : ℕ;  l : c < nb;  d : ℕ;  m : d < nb
    --> ⊢ Has (fun x => g c x.2 * g d x.2 * (g a x.1 * g b x.1 * (1 / ‖x.1 - x.2‖))) (eri a b c d)
    exact ((gJ (add_pos (A a h) (A b k)) (add_pos (A c l) (A d m)) (vec (bP a b)) (vec (bP c d))).mul (K a b*K c d)).to
      (fun x => by rw [gg h k,gg l m]; ring) (by simp only [eri,vd,bS,ovl,K]; ring)
  let f := fun x : X => ∏ i, u i (x i)
  have s : ContDiff ℝ (⊤:ℕ∞) f := contDiff_prod fun i _ => (us i).comp (contDiff_apply ℝ Space i)
  have h1 := hprod n
  --> h1 : Has (fun x => ∏ i, u i (x i) ^ 2) (∏ i, 1)
  have h2 := hV h1 (fun i j h => marg2 n (fun i => ((us i).continuous.pow 2).measurable) (fun _ _ => sq_nonneg _) h (J i j)) fun i c => marg1' n i _ (v i c)
  --> h2 : Has (fun x => V x * ∏ i, u i (x i) ^ 2) (∑ i, (∑ j < i, bJ ↑i ↑j / (bN ↑i * bN ↑j) - ∑ c ∈ range 7, nz c * (bV (↑i) c / bN ↑i)) + en * ∏ i, 1)
  simp only [prod_pow,prod_const_one] at h1 h2
  --> h1 : Has (fun x => (∏ x_1, u x_1 (x x_1)) ^ 2) 1
  --> h2 : Has (fun x => V x * (∏ x_1, u x_1 (x x_1)) ^ 2) (… + en * 1)
  have D (i k x) : fderiv ℝ f x (ev i k) = du i k (x i)*∏ j ∈ univ.erase i, u j (x j) := by
    have a : PD (u i) k (du i k) := fun x => (HasDerivAt.fun_sum fun a _ => (pdG _ _ k x).const_mul _).div_const _
    refine HasDerivAt.unique ((s.differentiable (by simp) x).hasFDerivAt.hasLineDerivAt (ev i k)) (((a (x i)).mul_const _).congr_of_eventuallyEq (.of_forall fun t => ?_))
    --> t : ℝ
    --> ⊢ (fun t => f (x + t • ev i k)) t = (fun y => u i (x i + y • e3 k) * ∏ j ∈ univ.erase i, u j (x j)) t
    simp only [f]; rw [← mul_prod_erase _ _ (mem_univ i)]
    --> ⊢ u i ((x + t • ev i k) i) * ∏ x_1 ∈ univ.erase i, u x_1 ((x + t • ev i k) x_1) = u i (x i + t • e3 k) * ∏ j ∈ univ.erase i, u j (x j)
    exact congrArg₂ _ (by simp [ev]) (prod_congr rfl fun j m => by simp [ev,ne_of_mem_erase m])
  have h3 (i : Fin 16) (k) := (marg1 n i (hlc (N i i.2) (fun a => dG (ba a) (vec (bp a)) k) (fun _ => 1) _ fun a h b l =>
    (gT (A a h) (A b l) (vec (bp a)) (vec (bp b)) k).to (fun _ => mul_one _) rfl)).to (g:=fun x => fderiv ℝ f x (ev i k)^2) (fun x => by rw [D,mul_pow,prod_pow,mul_one]) rfl
  --> h3 : ∀ (i : Fin 16) (k : Fin 3), Has (fun x => (fderiv ℝ f x) (ev i k) ^ 2) ((∑ a ∈ range nb, ∑ b ∈ range nb, bc (↑i) a * bc (↑i) b * (ovl (ba a) (ba b) (‖vec (bp a) - vec (bp b)‖ ^ 2) * (2 * (ba a * ba b / (ba a + ba b)) - 4 * (ba a * ba b / (ba a + ba b)) ^ 2 * ((vec (bp a)).ofLp k - (vec (bp b)).ofLp k) ^ 2))) / bN ↑i)
  have T (i) : TT f i = bT i/bN i := by
    rw [bT,sum_range,sum_div]; refine sum_congr rfl fun k _ => ?_
    --> k : Fin 3;  x✝ : k ∈ univ
    --> ⊢ ∫ (x : X), (fderiv ℝ f x) (ev i k) ^ 2 = (∑ a ∈ range nb, ∑ b ∈ range nb, bc (↑i) a * bc (↑i) b * (bS a b * (2 * (ba a * ba b / (ba a + ba b)) - 4 * (ba a * ba b / (ba a + ba b)) ^ 2 * (bp a ↑k - bp b ↑k) ^ 2))) / bN ↑i
    rw [(h3 i k).2]; /-> ⊢ (∑ a ∈ range nb, ∑ b ∈ range nb, bc (↑i) a * bc (↑i) b * (ovl (ba a) (ba b) (‖vec (bp a) - vec (bp b)‖ ^ 2) * (2 * (ba a * ba b / (ba a + ba b)) - … * ((vec (bp a)).ofLp k - (vec (bp b)).ofLp k) ^ 2))) / bN ↑i = (∑ a ∈ range nb, ∑ b ∈ range nb, bc (↑i) a * bc (↑i) b * (bS a b * (2 * (ba a * ba b / (ba a + ba b)) - 4 * (ba a * ba b / (ba a + ba b)) ^ 2 * (bp a ↑k - bp b ↑k) ^ 2))) / bN ↑i -/ simp only [vd,veck,bS,bd]
  have b := ball H s h1.1 h2.1 fun i k => (h3 i k).1
  --> b : Bd E f
  simp only [Bd,QQ,T] at b
  --> b : E * ∫ (x : X), f x ^ 2 ≤ (∑ x, bT ↑x / bN ↑x) / 2 + ∫ (x : X), V x * f x ^ 2
  simp only [f,h1.2,h2.2,mul_one] at b
  --> b : E ≤ (∑ x, bT ↑x / bN ↑x) / 2 + (∑ i, (∑ j < i, bJ ↑i ↑j / (bN ↑i * bN ↑j) - ∑ c ∈ range 7, nz c * (bV (↑i) c / bN ↑i)) + en)
  refine b.trans_eq ?_
  --> ⊢ (∑ x, bT ↑x / bN ↑x) / 2 + (∑ i, (∑ j < i, bJ ↑i ↑j / (bN ↑i * bN ↑j) - ∑ c ∈ range 7, nz c * (bV (↑i) c / bN ↑i)) + en) = Numerics.upper
  rw [Numerics.upper,sum_range (n:=16),sum_range (n:=16)]
  --> ⊢ … = (∑ i, bT ↑i / bN ↑i) / 2 + (∑ i, (∑ j ∈ range ↑i, bJ (↑i) j / (bN ↑i * bN j) - ∑ c ∈ range 7, nz c * (bV (↑i) c / bN ↑i)) + en)
  refine congrArg₂ _ rfl (congrArg₂ _ (sum_congr rfl fun i _ => congrArg₂ _ ?_ rfl) rfl)
  --> i : Fin 16;  x✝ : i ∈ univ
  --> ⊢ ∑ j < i, bJ ↑i ↑j / (bN ↑i * bN ↑j) = ∑ j ∈ range ↑i, bJ (↑i) j / (bN ↑i * bN j)
  rw [← Nat.Iio_eq_range,← Fin.map_valEmbedding_Iio,sum_map]; /-> ⊢ ∑ j < i, bJ ↑i ↑j / (bN ↑i * bN ↑j) = ∑ x < i, bJ (↑i) (Fin.valEmbedding x) / (bN ↑i * bN (Fin.valEmbedding x)) -/ rfl
def Kin (W : Space → ℝ) := ∀ f, Test f → ∀ i, ∃ a, Has (fun x : X => W (x i)*f x^2) a ∧ a≤TT f i
lemma kinf {b d : Fin 3 → Space → ℝ} (cb : ∀ k, Continuous (b k)) (cd : ∀ k, Continuous (d k)) (h : ∀ k, PD (b k) k (d k)) :
    Kin fun x => ∑ k, (-d k x-b k x^2) := by
  intro f t i
  --> f : X → ℝ;  t : Test f;  i : Fin 16
  --> ⊢ ∃ a, Has (fun x => (fun x => ∑ k, (-d k x - b k x ^ 2)) (x i) * f x ^ 2) a ∧ a ≤ TT f i
  have I (k) := has (t.ic (w:=fun x => -d k (x i)-b k (x i)^2) (by fun_prop))
  --> I : ∀ (k : Fin 3), Has (fun x => (-d k (x i) - b k (x i) ^ 2) * f x ^ 2) (∫ (x : X), (-d k (x i) - b k (x i) ^ 2) * f x ^ 2)
  refine ⟨_,(Has.sum univ fun k _ => I k).to (fun _ => sum_mul ..) rfl,sum_le_sum fun k _ => ?_⟩
  --> k : Fin 3;  x✝ : k ∈ univ
  --> ⊢ ∫ (x : X), (-d k (x i) - b k (x i) ^ 2) * f x ^ 2 ≤ ∫ (x : X), (fderiv ℝ f x) (ev i k) ^ 2
  have c := t.s.continuous; have c' := t.cd (ev i k)
  --> c : Continuous f;  c' : Continuous fun x => (fderiv ℝ f x) (ev i k)
  have A := t.ic (w:=fun x => d k (x i)) (by fun_prop)
  --> A : Integrable (fun x => d k (x i) * f x ^ 2) volume
  have B : Integrable fun x : X => b k (x i)*(2*f x*fderiv ℝ f x (ev i k)) :=
    (((cb k).comp (continuous_apply i)).mul ((continuous_const.mul c).mul c')).integrable_of_hasCompactSupport t.k.mul_left.mul_right.mul_left
  have e := integral_bilinear_hasLineDerivAt_right_eq_neg_left_of_integrable (μ:=volume) (B:=ContinuousLinearMap.mul ℝ ℝ) (v:=ev i k)
    (f:=fun x : X => b k (x i)) (f':=fun x => d k (x i)) (g:=fun x => f x^2) (g':=fun x => 2*f x*fderiv ℝ f x (ev i k)) A B (t.ic (w:=fun x => b k (x i)) (by fun_prop))
    (fun x _ => by simpa [HasLineDerivAt,ev] using h k (x i))
    (fun x _ => by simpa using ((t.s.differentiable (by simp) x).hasFDerivAt.pow 2).hasLineDerivAt (ev i k))
  --> e : ∫ (x : X), ((ContinuousLinearMap.mul ℝ ℝ) (b k (x i))) (2 * f x * (fderiv ℝ f x) (ev i k)) = -∫ (x : X), ((ContinuousLinearMap.mul ℝ ℝ) (d k (x i))) (f x ^ 2)
  simp only [ContinuousLinearMap.mul_apply'] at e
  --> e : ∫ (x : X), b k (x i) * (2 * f x * (fderiv ℝ f x) (ev i k)) = -∫ (x : X), d k (x i) * f x ^ 2
  have := (((I k).add (has A)).add (has B)).le (has (t.iD (ev i k))) fun x => by nlinarith [sq_nonneg (fderiv ℝ f x (ev i k)-b k (x i)*f x)]
  --> this : ((∫ (x : X), (-d k (x i) - b k (x i) ^ 2) * f x ^ 2) + ∫ (x : X), d k (x i) * f x ^ 2) + ∫ (x : X), b k (x i) * (2 * f x * (fderiv ℝ f x) (ev i k)) ≤ ∫ (x : X), (fderiv ℝ f x) (ev i k) ^ 2
  linarith
def cap (y x : Space) : ℝ := min (1/‖x-y‖) 250000
lemma hardy (y : Space) : Kin fun x => 250000*(1/‖x-y‖-cap y x) := by
  intro f t i
  --> f : X → ℝ;  t : Test f;  i : Fin 16
  --> ⊢ ∃ a, Has (fun x => (fun x => 250000 * (1 / ‖x - y‖ - cap y x)) (x i) * f x ^ 2) a ∧ a ≤ TT f i
  have c := t.s.continuous
  --> c : Continuous f
  let w := fun u : ℝ => 250000*(u-min u 250000)
  have B (u : ℝ) (x : X) (p : 0≤u) (l : u≤1/‖x i-y‖) : ‖w u*f x^2‖ ≤ 250000*(1/‖x i-y‖*f x^2) := by
    have a := min_le_left u 250000
    --> a : min u 250000 ≤ u
    have b : 0 ≤ min u 250000 := by positivity
    rw [norm_mul,Real.norm_of_nonneg (sq_nonneg _),Real.norm_of_nonneg (by simp only [w]; linarith),← mul_assoc]
    --> ⊢ w u * f x ^ 2 ≤ 250000 * (1 / ‖x i - y‖) * f x ^ 2
    gcongr; simp only [w]; /-> ⊢ 250000 * (u - min u 250000) ≤ 250000 * (1 / ‖x i - y‖) -/ linarith
  have I := (t.iN i y).const_mul 250000
  --> I : Integrable (fun x => 250000 * (1 / ‖x i - y‖ * f x ^ 2)) volume
  have J (u : X → ℝ) (m : Measurable u) (p : ∀ x, 0≤u x) (l : ∀ x, u x≤1/‖x i-y‖) : Integrable fun x => w (u x)*f x^2 :=
    I.mono' (Measurable.aestronglyMeasurable (by simp only [w]; fun_prop)) (.of_forall fun x => B _ x (p x) (l x))
  have K (n : ℕ) := J (fun x => min (1/‖x i-y‖) n) (by fun_prop) (fun _ => by positivity) fun _ => min_le_left _ _
  --> K : ∀ (n : ℕ), Integrable (fun x => w (min (1 / ‖x i - y‖) ↑n) * f x ^ 2) volume
  refine ⟨_,has (J (fun x => 1/‖x i-y‖) (by fun_prop) (fun _ => by positivity) fun _ => le_rfl),?_⟩
  --> ⊢ ∫ (x : X), (fun x => 250000 * (1 / ‖x - y‖ - cap y x)) (x i) * f x ^ 2 ≤ TT f i
  refine le_of_tendsto' (tendsto_integral_of_dominated_convergence _ (fun n => (K n).1) I (fun n => .of_forall fun x => B _ x (by positivity) (min_le_left _ _)) (.of_forall fun x => ?_)) fun n => ?_
  --> x : X  ⊢ Tendsto (fun n => w (min (1 / ‖x i - y‖) ↑n) * f x ^ 2) atTop (𝓝 (… * f x ^ 2))
  · refine tendsto_const_nhds.congr' ?_
    --> ⊢ (fun x_1 => … * f x ^ 2) =ᶠ[atTop] fun n => w (min (1 / ‖x i - y‖) ↑n) * f x ^ 2
    filter_upwards [tendsto_natCast_atTop_atTop.eventually_ge_atTop (1/‖x i-y‖)] with n h
    --> n : ℕ;  h : 1 / ‖x i - y‖ ≤ ↑n
    --> ⊢ 250000 * (1 / ‖x i - y‖ - cap y (x i)) * f x ^ 2 = w (min (1 / ‖x i - y‖) ↑n) * f x ^ 2
    rw [min_eq_left h]; /-> ⊢ 250000 * (1 / ‖x i - y‖ - cap y (x i)) * f x ^ 2 = w (1 / ‖x i - y‖) * f x ^ 2 -/ rfl
  --> n : ℕ  ⊢ ∫ (a : X), w (min (1 / ‖a i - y‖) ↑n) * f a ^ 2 ≤ TT f i
  obtain ⟨δ,p,q⟩ := exists_pos_mul_lt one_pos ((n:ℝ)^2)
  --> δ : ℝ;  p : 0 < δ;  q : ↑n ^ 2 * δ < 1
  have P (x : Space) : ‖x-y‖^2+δ≠0 := by positivity
  obtain ⟨a,h,l⟩ := kinf (b:=fun k x => -(1/2)*((x k-y k)/(‖x-y‖^2+δ))) (d:=fun k x => -(1/2)*((‖x-y‖^2+δ-2*(x k-y k)^2)/(‖x-y‖^2+δ)^2))
    (fun k => by fun_prop (disch := intros; positivity)) (fun k => by fun_prop (disch := intros; /-> k : Fin 3  ⊢ (‖x✝ - y‖ ^ 2 + δ) ^ 2 ≠ 0 -/ positivity))
    (fun k x => (((pdc y k x).div ((pdn y k x).add_const δ) (P _)).const_mul _).congr_deriv (by simp only [zero_smul,add_zero]; ring)) f t i
  --> a : ℝ
  --> h : Has (fun x => (fun x => ∑ k, (-(-(1 / 2) * ((‖x - y‖ ^ 2 + δ - 2 * (x.ofLp k - y.ofLp k) ^ 2) / (‖x - y‖ ^ 2 + δ) ^ 2)) - (-(1 / 2) * ((x.ofLp k - y.ofLp k) / (‖x - y‖ ^ 2 + δ))) ^ 2)) (x i) * f x ^ 2) a
  --> l : a ≤ TT f i
  refine ((has (K n)).le h fun x => mul_le_mul_of_nonneg_right ?_ (sq_nonneg _)).trans l
  --> x : X
  --> ⊢ w (min (1 / ‖x i - y‖) ↑n) ≤ (fun x => ∑ k, (-(-(1 / 2) * ((‖x - y‖ ^ 2 + δ - 2 * (x.ofLp k - y.ofLp k) ^ 2) / (‖x - y‖ ^ 2 + δ) ^ 2)) - (-(1 / 2) * ((x.ofLp k - y.ofLp k) / (‖x - y‖ ^ 2 + δ))) ^ 2)) (x i)
  generalize x i = z
  --> z : Space  ⊢ w (min (1 / ‖z - y‖) ↑n) ≤ … z
  have u0 : 0 ≤ min (1/‖z-y‖) n := by positivity
  have u1 := min_le_left (1/‖z-y‖) n
  --> u1 : min (1 / ‖z - y‖) ↑n ≤ 1 / ‖z - y‖
  have u2 := min_le_right (1/‖z-y‖) n
  --> u2 : min (1 / ‖z - y‖) ↑n ≤ ↑n
  generalize min (1/‖z-y‖) n = u at *
  --> u : ℝ;  u0 : 0 ≤ u;  u1 : u ≤ 1 / ‖z - y‖;  u2 : u ≤ ↑n
  --> ⊢ w u ≤ (fun x => ∑ k, (-(-(1 / 2) * ((‖x - y‖ ^ 2 + δ - 2 * (x.ofLp k - y.ofLp k) ^ 2) / (‖x - y‖ ^ 2 + δ) ^ 2)) - (-(1 / 2) * ((x.ofLp k - y.ofLp k) / (‖x - y‖ ^ 2 + δ))) ^ 2)) z
  have a1 : (u*‖z-y‖)^2≤1 := pow_le_one₀ (by positivity) (mul_le_of_le_div₀ one_pos.le (norm_nonneg _) u1)
  have a2 : u^2*δ≤1 := le_trans (by gcongr) q.le
  calc w u ≤ u^2/4 := by
        simp only [w,min_def]; /-> ⊢ 250000 * (u - if u ≤ 250000 then u else 250000) ≤ u ^ 2 / 4 -/ split_ifs <;> nlinarith [sq_nonneg (u-500000)]
    _ ≤ (‖z-y‖^2+6*δ)/4/(‖z-y‖^2+δ)^2 := by
        rw [le_div_iff₀ (by positivity)]
        --> ⊢ u ^ 2 / 4 * (‖z - y‖ ^ 2 + δ) ^ 2 ≤ (‖z - y‖ ^ 2 + 6 * δ) / 4
        nlinarith [mul_le_mul_of_nonneg_right a1 (sq_nonneg ‖z-y‖),mul_le_mul_of_nonneg_right a1 p.le,mul_le_mul_of_nonneg_right a2 p.le]
    _ = _ := by
        have := P z
        --> this : ‖z - y‖ ^ 2 + δ ≠ 0
        simp only [Fin.sum_univ_three]; field_simp; simp only [ns,PiLp.sub_apply]; ring
structure Bx where
  f : ℕ
  n : ℕ
  h : ℝ
def Bx.dq (B : Bx) (m : ℕ) (k : ℕ) : ℝ := (((Numerics.cp B.n k) - (Numerics.gy m k)))
def Bx.q (B : Bx) (m : ℕ) : ℝ := ((Real.sqrt (∑ k ∈ Finset.range (3 : ℕ), ((B.dq m k) ^ (2 : ℕ)))))
def Bx.sk (B : Bx) (m : ℕ) : ℕ := ((if ((B.f = (1 : ℕ)) ∨ ((50 : ℝ) < ((Numerics.gA m) * ((max ((B.q m) - B.h) (0 : ℝ)) ^ (2 : ℕ))))) then (1 : ℕ) else (0 : ℕ)))
def Bx.ex (B : Bx) (m : ℕ) : ℝ := ((if ((B.sk m) = (1 : ℕ)) then (0 : ℝ) else (Real.exp (-((Numerics.gA m) * ((B.q m) ^ (2 : ℕ)))))))
def Bx.dd (B : Bx) (m : ℕ) : ℝ := ((if ((B.sk m) = (1 : ℕ)) then (0 : ℝ) else ((Numerics.gA m) * ((((2 : ℝ) * (B.q m)) + B.h) * B.h))))
def Bx.sg (B : Bx) (m : ℕ) : ℝ := ((if ((B.sk m) = (1 : ℕ)) then (0 : ℝ) else (if ((B.dd m) < (1 : ℝ)) then ((((B.dd m) ^ (4 : ℕ)) * (5 : ℝ)) / (96 : ℝ)) else ((Real.exp (B.dd m)) - ((((1 : ℝ) + (B.dd m)) + (((B.dd m) ^ (2 : ℕ)) / (2 : ℝ))) + (((B.dd m) ^ (3 : ℕ)) / (6 : ℝ)))))))
def Bx.rr (B : Bx) (m : ℕ) : ℝ := ((if ((B.sk m) = (1 : ℕ)) then (0 : ℝ) else ((((B.dd m) ^ (3 : ℕ)) / (6 : ℝ)) + (B.sg m))))
def Bx.ww (B : Bx) (m : ℕ) : ℝ := ((if ((B.sk m) = (1 : ℕ)) then (0 : ℝ) else ((((4 : ℝ) * (B.q m)) + B.h) * (B.h ^ (3 : ℕ)))))
def Bx.a1 (B : Bx) (m : ℕ) : ℝ := ((if ((B.sk m) = (1 : ℕ)) then (0 : ℝ) else ((-(Numerics.gA m)) * (B.ex m))))
def Bx.a2 (B : Bx) (m : ℕ) : ℝ := ((if ((B.sk m) = (1 : ℕ)) then (0 : ℝ) else (((-(2 : ℝ)) * (Numerics.gA m)) * (B.a1 m))))
def Bx.pv (B : Bx) (m : ℕ) : ℝ := ((if ((B.sk m) = (1 : ℕ)) then (0 : ℝ) else ((3 : ℝ) - ((2 : ℝ) * ((Numerics.gA m) * ((B.q m) ^ (2 : ℕ)))))))
def Bx.b1 (B : Bx) (m : ℕ) : ℝ := ((if ((B.sk m) = (1 : ℕ)) then (0 : ℝ) else (((B.pv m) + (2 : ℝ)) * (B.a1 m))))
def Bx.b2 (B : Bx) (m : ℕ) : ℝ := ((if ((B.sk m) = (1 : ℕ)) then (0 : ℝ) else (((B.pv m) + (4 : ℝ)) * (B.a2 m))))
def Bx.gm (B : Bx) (m : ℕ) (k : ℕ) : ℝ := ((if ((B.sk m) = (1 : ℕ)) then (if (k = (4 : ℕ)) then Numerics.tiny else (0 : ℝ)) else (if (k < (3 : ℕ)) then (((2 : ℝ) * (B.a1 m)) * (B.dq m k)) else (if (k = (3 : ℕ)) then (B.ex m) else (if (k = (4 : ℕ)) then (((B.ex m) * (B.rr m)) + (((|(B.a2 m)|) * (B.ww m)) / (4 : ℝ))) else (if (k < (8 : ℕ)) then ((((B.a2 m) * (B.dq m (Numerics.ia k))) * (B.dq m (Numerics.ib k))) + (B.a1 m)) else ((((2 : ℝ) * (B.a2 m)) * (B.dq m (Numerics.ia k))) * (B.dq m (Numerics.ib k)))))))))
def Bx.lm (B : Bx) (m : ℕ) (k : ℕ) : ℝ := ((if ((B.sk m) = (1 : ℕ)) then (if (k = (4 : ℕ)) then Numerics.tiny else (0 : ℝ)) else (if (k < (3 : ℕ)) then (((2 : ℝ) * (B.b1 m)) * (B.dq m k)) else (if (k = (3 : ℕ)) then ((B.pv m) * (B.ex m)) else (if (k = (4 : ℕ)) then (((B.ex m) * ((((|((B.pv m) + (6 : ℝ))|) + ((2 : ℝ) * (B.dd m))) * (B.rr m)) + ((6 : ℝ) * (B.sg m)))) + (((|(B.b2 m)|) * (B.ww m)) / (4 : ℝ))) else (if (k < (8 : ℕ)) then ((((B.b2 m) * (B.dq m (Numerics.ia k))) * (B.dq m (Numerics.ib k))) + (B.b1 m)) else ((((2 : ℝ) * (B.b2 m)) * (B.dq m (Numerics.ia k))) * (B.dq m (Numerics.ib k)))))))))
def Bx.um (B : Bx) (t : ℕ) (k : ℕ) : ℝ := ((∑ j ∈ Finset.range ((Numerics.off (t + (1 : ℕ))) - (Numerics.off t)), ((if (k = (4 : ℕ)) then (|(Numerics.gC ((Numerics.off t) + j))|) else (Numerics.gC ((Numerics.off t) + j))) * (B.gm ((Numerics.off t) + j) k))))
def Bx.km (B : Bx) (k : ℕ) : ℝ := ((∑ j ∈ Finset.range ((Numerics.off ((Numerics.nt) + (1 : ℕ))) - (Numerics.off (Numerics.nt))), ((if (k = (4 : ℕ)) then (|(Numerics.gK ((Numerics.off (Numerics.nt)) + j))|) else (Numerics.gK ((Numerics.off (Numerics.nt)) + j))) * (B.lm ((Numerics.off (Numerics.nt)) + j) k))))
def Bx.g (B : Bx) (t : ℕ) : ℝ := ((max (0 : ℝ) (min (1 : ℝ) (B.um t (3 : ℕ)))))
def Bx.dr (B : Bx) (c : ℕ) (k : ℕ) : ℝ := (((Numerics.cp B.n k) - (Numerics.ny c k)))
def Bx.r (B : Bx) (c : ℕ) : ℝ := ((Real.sqrt (∑ k ∈ Finset.range (3 : ℕ), ((B.dr c k) ^ (2 : ℕ)))))
def Bx.c1 (B : Bx) (c : ℕ) : ℝ := (((-(1 : ℝ)) / ((2 : ℝ) * ((B.r c) ^ (3 : ℕ)))))
def Bx.c2 (B : Bx) (c : ℕ) : ℝ := (((3 : ℝ) / ((2 : ℝ) * ((B.r c) ^ (5 : ℕ)))))
def Bx.cm (B : Bx) (c : ℕ) (k : ℕ) : ℝ := ((if (B.f = (1 : ℕ)) then (if (k = (3 : ℕ)) then (0.02 : ℝ) else (0 : ℝ)) else (if ((((((2 : ℝ) * (B.r c)) + B.h) * B.h) < ((0.36 : ℝ) * ((B.r c) ^ (2 : ℕ)))) ∧ ((0.000004 : ℝ) < (B.r c))) then (if (k < (3 : ℕ)) then (((2 : ℝ) * (B.c1 c)) * (B.dr c k)) else (if (k = (3 : ℕ)) then (((1 : ℝ) + (((((((2 : ℝ) * (B.r c)) + B.h) * B.h) / ((B.r c) ^ (2 : ℕ))) ^ (3 : ℕ)) / (2 : ℝ))) / (B.r c)) else (if (k = (4 : ℕ)) then ((0 : ℝ) + (((|(B.c2 c)|) * ((((4 : ℝ) * (B.r c)) + B.h) * (B.h ^ (3 : ℕ)))) / (4 : ℝ))) else (if (k < (8 : ℕ)) then ((((B.c2 c) * (B.dr c (Numerics.ia k))) * (B.dr c (Numerics.ib k))) + (B.c1 c)) else ((((2 : ℝ) * (B.c2 c)) * (B.dr c (Numerics.ia k))) * (B.dr c (Numerics.ib k))))))) else (if (k = (3 : ℕ)) then ((250000 : ℝ)) else (0 : ℝ)))))
def Bx.vm (B : Bx) (k : ℕ) : ℝ := ((((∑ t ∈ Finset.range (Numerics.nt), (((Numerics.kw t) * (B.g t)) * (B.um t k))) + (∑ c ∈ Finset.range (7 : ℕ), ((if (k = (4 : ℕ)) then (|(-(Numerics.nz c))|) else (-(Numerics.nz c))) * (B.cm c k)))) + (if (k = (3 : ℕ)) then ((-(∑ t ∈ Finset.range (Numerics.nt), (((Numerics.kw t) * ((B.g t) ^ (2 : ℕ))) / (2 : ℝ)))) - (Numerics.ee)) else (0 : ℝ))))
def Bx.zm (B : Bx) (k : ℕ) : ℝ := ((((((0.999864 : ℝ) * (B.km k)) + ((B.vm (3 : ℕ)) * (B.um (Numerics.nt) k))) + (((Numerics.c0) + (B.um (Numerics.nt) (3 : ℕ))) * (B.vm k))) + (if (k < (5 : ℕ)) then (0 : ℝ) else (((B.vm (Numerics.ia k)) * (B.um (Numerics.nt) (Numerics.ib k))) + (if (k < (8 : ℕ)) then (0 : ℝ) else ((B.vm (Numerics.ib k)) * (B.um (Numerics.nt) (Numerics.ia k))))))))
def Bx.lv (B : Bx) : ℝ := ((Real.sqrt (∑ k ∈ Finset.range (3 : ℕ), ((B.vm k) ^ (2 : ℕ)))) * B.h)
def Bx.qv (B : Bx) : ℝ := ((Real.sqrt (((((B.vm (5 : ℕ)) ^ (2 : ℕ)) + ((B.vm (6 : ℕ)) ^ (2 : ℕ))) + ((B.vm (7 : ℕ)) ^ (2 : ℕ))) + (((((B.vm (8 : ℕ)) ^ (2 : ℕ)) + ((B.vm (9 : ℕ)) ^ (2 : ℕ))) + ((B.vm (10 : ℕ)) ^ (2 : ℕ))) / (2 : ℝ)))) * (B.h ^ (2 : ℕ)))
def Bx.lu (B : Bx) : ℝ := ((Real.sqrt (∑ k ∈ Finset.range (3 : ℕ), ((B.um (Numerics.nt) k) ^ (2 : ℕ)))) * B.h)
def Bx.qu (B : Bx) : ℝ := ((Real.sqrt (((((B.um (Numerics.nt) (5 : ℕ)) ^ (2 : ℕ)) + ((B.um (Numerics.nt) (6 : ℕ)) ^ (2 : ℕ))) + ((B.um (Numerics.nt) (7 : ℕ)) ^ (2 : ℕ))) + (((((B.um (Numerics.nt) (8 : ℕ)) ^ (2 : ℕ)) + ((B.um (Numerics.nt) (9 : ℕ)) ^ (2 : ℕ))) + ((B.um (Numerics.nt) (10 : ℕ)) ^ (2 : ℕ))) / (2 : ℝ)))) * (B.h ^ (2 : ℕ)))
def Bx.lz (B : Bx) : ℝ := ((Real.sqrt (∑ k ∈ Finset.range (3 : ℕ), ((B.zm k) ^ (2 : ℕ)))) * B.h)
def Bx.qz (B : Bx) : ℝ := ((Real.sqrt (((((B.zm (5 : ℕ)) ^ (2 : ℕ)) + ((B.zm (6 : ℕ)) ^ (2 : ℕ))) + ((B.zm (7 : ℕ)) ^ (2 : ℕ))) + (((((B.zm (8 : ℕ)) ^ (2 : ℕ)) + ((B.zm (9 : ℕ)) ^ (2 : ℕ))) + ((B.zm (10 : ℕ)) ^ (2 : ℕ))) / (2 : ℝ)))) * (B.h ^ (2 : ℕ)))
def Bx.m1 (B : Bx) : ℝ := (((((Numerics.c0) + (B.um (Numerics.nt) (3 : ℕ))) - B.lu) - B.qu) - (B.um (Numerics.nt) (4 : ℕ)))
def Bx.m2 (B : Bx) : ℝ := ((((((0.999864 : ℝ) * ((B.km (3 : ℕ)) - (B.km (4 : ℕ)))) + ((B.vm (3 : ℕ)) * ((Numerics.c0) + (B.um (Numerics.nt) (3 : ℕ))))) - B.lz) - B.qz) - (((((|(B.vm (3 : ℕ))|) * (B.um (Numerics.nt) (4 : ℕ))) + ((|((Numerics.c0) + (B.um (Numerics.nt) (3 : ℕ)))|) * (B.vm (4 : ℕ)))) + (B.lv * (B.qu + (B.um (Numerics.nt) (4 : ℕ))))) + ((B.qv + (B.vm (4 : ℕ))) * ((B.lu + B.qu) + (B.um (Numerics.nt) (4 : ℕ))))))
def l1 (m : ℕ → ℝ) (d : Space) := m 0*d 0+m 1*d 1+m 2*d 2
lemma linb (m : ℕ → ℝ) {d : Space} {h} (H : ‖d‖≤h) : |l1 m d| ≤ √(∑ k ∈ range 3, m k^2)*h := by
  have a : √(∑ k ∈ range 3, m k^2) = ‖vec m‖ := by simp [EuclideanSpace.norm_eq,sum_range,veck]
  have b : l1 m d = inner ℝ (vec m) d := by simp [l1,PiLp.inner_apply,Fin.sum_univ_three,veck,mul_comm]
  rw [a,b]; /-> ⊢ |inner ℝ (vec m) d| ≤ ‖vec m‖ * h -/ exact (abs_real_inner_le_norm _ _).trans (by gcongr)
def l2 (m : ℕ → ℝ) (d : Space) := m 5*d 0^2+m 6*d 1^2+m 7*d 2^2+m 8*(d 0*d 1)+m 9*(d 1*d 2)+m 10*(d 2*d 0)
def lin (m : ℕ → ℝ) (d : Space) := m 0*d 0+m 1*d 1+m 2*d 2+(m 5*d 0^2+m 6*d 1^2+m 7*d 2^2+m 8*(d 0*d 1)+m 9*(d 1*d 2)+m 10*(d 2*d 0))
lemma lin12 (m d) : lin m d=l1 m d+l2 m d := rfl
lemma qb (m : ℕ → ℝ) {d : Space} {h} (H : ‖d‖≤h) : |l2 m d| ≤ √(m 5^2+m 6^2+m 7^2+(m 8^2+m 9^2+m 10^2)/2)*h^2 := by
  trans √(m 5^2+m 6^2+m 7^2+(m 8^2+m 9^2+m 10^2)/2)*‖d‖^2
  swap
  --> ⊢ … * ‖d‖ ^ 2 ≤ √(m 5 ^ 2 + m 6 ^ 2 + m 7 ^ 2 + (m 8 ^ 2 + m 9 ^ 2 + m 10 ^ 2) / 2) * h ^ 2
  · gcongr
  --> ⊢ |l2 m d| ≤ √(m 5 ^ 2 + m 6 ^ 2 + m 7 ^ 2 + (m 8 ^ 2 + m 9 ^ 2 + m 10 ^ 2) / 2) * ‖d‖ ^ 2
  refine abs_le_of_sq_le_sq ?_ (by positivity)
  --> ⊢ l2 m d ^ 2 ≤ (√(m 5 ^ 2 + m 6 ^ 2 + m 7 ^ 2 + (m 8 ^ 2 + m 9 ^ 2 + m 10 ^ 2) / 2) * ‖d‖ ^ 2) ^ 2
  rw [mul_pow,Real.sq_sqrt (by positivity),ns,l2]
  --> ⊢ (m 5 * d.ofLp 0 ^ 2 + m 6 * d.ofLp 1 ^ 2 + m 7 * d.ofLp 2 ^ 2 + m 8 * (d.ofLp 0 * d.ofLp 1) + m 9 * (d.ofLp 1 * d.ofLp 2) + m 10 * (d.ofLp 2 * d.ofLp 0)) ^ 2 ≤ … * (d.ofLp 0 ^ 2 + d.ofLp 1 ^ 2 + d.ofLp 2 ^ 2) ^ 2
  have := sum_mul_sq_le_sq_mul_sq univ ![m 5,m 6,m 7,m 8/2,m 8/2,m 9/2,m 9/2,m 10/2,m 10/2] ![d 0^2,d 1^2,d 2^2,d 0*d 1,d 0*d 1,d 1*d 2,d 1*d 2,d 2*d 0,d 2*d 0]
  simp only [Fin.sum_univ_succ,Fin.sum_univ_zero,Matrix.cons_val_zero,Matrix.cons_val_succ] at this
  linarith
def Enc (d : Space) (y : ℝ) (m : ℕ → ℝ) := |y-m 3-lin m d| ≤ m 4
lemma amul {a b c d : ℝ} (h : |a|≤c) (k : |b|≤d) : |a*b|≤c*d := by
  rw [abs_mul]; exact mul_le_mul h k (abs_nonneg _) ((abs_nonneg _).trans h)
lemma aadd {a b c d : ℝ} (h : |a|≤c) (k : |b|≤d) : |a+b|≤c+d := (abs_add_le _ _).trans (add_le_add h k)
lemma esum {d n} {y : ℕ → ℝ} {m : ℕ → ℕ → ℝ} (h : ∀ i<n, Enc d (y i) (m i)) : Enc d (∑ i ∈ range n, y i) fun k => ∑ i ∈ range n, m i k := by
  simp only [Enc,lin,sum_mul,← sum_add_distrib,← sum_sub_distrib]
  --> ⊢ |∑ x ∈ range n, (y x - m x 3 - (m x 0 * d.ofLp 0 + m x 1 * d.ofLp 1 + m x 2 * d.ofLp 2 + (m x 5 * d.ofLp 0 ^ 2 + m x 6 * d.ofLp 1 ^ 2 + m x 7 * d.ofLp 2 ^ 2 + m x 8 * (d.ofLp 0 * d.ofLp 1) + m x 9 * (d.ofLp 1 * d.ofLp 2) + m x 10 * (d.ofLp 2 * d.ofLp 0))))| ≤ ∑ i ∈ range n, m i 4
  exact (abs_sum_le_sum_abs _ _).trans (sum_le_sum fun i k => h i (mem_range.1 k))
lemma eadd {d x y m n} (h : Enc d x m) (k : Enc d y n) : Enc d (x+y) fun k => m k+n k :=
  le_trans (le_of_eq (congrArg _ (by simp only [lin]; ring))) (aadd h k)
lemma esm {d y m} (h : Enc d y m) (c : ℝ) (p : Prop) [Decidable p] : Enc d (if p then c*y else 0) fun k => if p then (if k=4 then |c| else c)*m k else 0 := by
  by_cases q : p
  --> q : p
  · simp only [q,if_true]; /-> ⊢ Enc d (c * y) fun k => (if k = 4 then |c| else c) * m k -/ exact le_trans (le_of_eq (congrArg _ (by simp [lin]; ring))) (amul (le_refl |c|) h)
  --> q : ¬p
  · simp [q,Enc,lin]
def ss (m : ℕ) (x : Space) := gA m*‖x-vec (gy m)‖^2
def UU (t : ℕ) (x : Space) := ∑ m ∈ range ng, if ty m=t then gC m*G (gA m) (vec (gy m)) x else 0
def LL (x : Space) := ∑ m ∈ range ng, if ty m=nt then gC m*gA m*((3-2*ss m x)*G (gA m) (vec (gy m)) x) else 0
def OK (x : Space) := 0<c0+UU nt x ∧ ∃ g : ℕ → ℝ, (∀ t, 0≤g t ∧ g t≤1) ∧
  ee ≤ 0.999864*(LL x/(c0+UU nt x))+(∑ t ∈ range nt, kw t*(g t*UU t x-g t^2/2))-∑ c ∈ range 7, nz c*cap (Y c) x
def GE' (B : Bx) (d x : Space) (m : ℕ) := Enc d (G (gA m) (vec (gy m)) x) (B.gm m) ∧ Enc d ((3-2*ss m x)*G (gA m) (vec (gy m)) x) (B.lm m)
def Of := ∀ t ≤ nt, ∀ f : ℕ → ℝ, (∑ m ∈ range ng, if ty m=t then f m else 0)=∑ j ∈ range (off (t+1)-off t), f (off t+j)
lemma ofF (F : Facts) : Of := by
  obtain ⟨-,-,-,-,-,-,-,-,-,-,H,-⟩ := F
  --> H : ∀ t < nt + 1, off (t + 1) ≤ ng ∧ ∀ m < ng, ty m = t ∧ off t ≤ m ∧ m < off (t + 1) ∨ ¬ty m = t ∧ (m < off t ∨ off (t + 1) ≤ m)
  intro t h f
  --> t : ℕ;  h : t ≤ nt;  f : ℕ → ℝ
  --> ⊢ (∑ m ∈ range ng, if ty m = t then f m else 0) = ∑ j ∈ range (off (t + 1) - off t), f (off t + j)
  obtain ⟨a,b⟩ := H t (by omega)
  --> a : off (t + 1) ≤ ng
  --> b : ∀ m < ng, ty m = t ∧ off t ≤ m ∧ m < off (t + 1) ∨ ¬ty m = t ∧ (m < off t ∨ off (t + 1) ≤ m)
  rw [← sum_Ico_eq_sum_range,← sum_filter]; congr 1; ext m
  --> m : ℕ  ⊢ m ∈ {a ∈ range ng | ty a = t} ↔ m ∈ Ico (off t) (off (t + 1))
  have := b m
  --> this : m < ng → ty m = t ∧ off t ≤ m ∧ m < off (t + 1) ∨ ¬ty m = t ∧ (m < off t ∨ off (t + 1) ≤ m)
  simp only [Finset.mem_filter,mem_range,mem_Ico]; /-> ⊢ m < ng ∧ ty m = t ↔ off t ≤ m ∧ m < off (t + 1) -/ omega
lemma bfin (O : Of) (B : Bx) {d x : Space} (W : ∀ t<nt, 0≤kw t) (H : ‖d‖≤B.h) (g : ∀ m<ng, GE' B d x m)
    (c : ∀ c, ∃ y, cap (Y c) x ≤ y ∧ Enc d y (B.cm c)) (p : 0<Numerics.box B.f B.n B.h) : OK x := by
  choose y c cy using c
  --> y : ℕ → ℝ;  c : ∀ (c : ℕ), cap (Y c) x ≤ y c;  cy : ∀ (c : ℕ), Enc d (y c) (B.cm c)
  have U (t) (l : t ≤ nt) : Enc d (UU t x) (B.um t) := by
    have := esum fun m h => esm (g m h).1 (gC m) (ty m=t)
    --> this : Enc d (∑ i ∈ range ng, if ty i = t then gC i * G (gA i) (vec (gy i)) x else 0) fun k => ∑ i ∈ range ng, if ty i = t then (if k = 4 then |gC i| else gC i) * B.gm i k else 0
    conv at this => arg 3; intro k; rw [O t l]
    --> this : Enc d … fun k => ∑ j ∈ range (off (t + 1) - off t), (if k = 4 then |gC (off t + j)| else gC (off t + j)) * B.gm (off t + j) k
    exact this
  have K : Enc d (LL x) B.km := by
    have := esum fun m h => esm (g m h).2 (gC m*gA m) (ty m=nt)
    --> this : Enc d (∑ i ∈ range ng, if ty i = nt then gC i * gA i * ((3 - 2 * ss i x) * G (gA i) (vec (gy i)) x) else 0) fun k => ∑ i ∈ range ng, if ty i = nt then (if k = 4 then |gC i * gA i| else gC i * gA i) * B.lm i k else 0
    conv at this => arg 3; intro k; rw [O nt le_rfl]
    --> this : Enc d … fun k => ∑ j ∈ range (off (nt + 1) - off nt), (if k = 4 then |gC (off nt + j) * gA (off nt + j)| else gC (off nt + j) * gA (off nt + j)) * B.lm (off nt + j) k
    exact this
  have g0 (t) : 0≤B.g t ∧ B.g t≤1 := ⟨le_max_left _ _,max_le one_pos.le (min_le_left _ _)⟩
  let v := (∑ t ∈ range nt, kw t*B.g t*UU t x)+(∑ c ∈ range 7, -nz c*y c)+(-(∑ t ∈ range nt, kw t*B.g t^2/2)-ee)
  have E : Enc d v B.vm := by
    refine eadd (eadd (esum fun t h => ?_) (esum fun c _ => ?_)) (by simp [Enc,lin])
    --> t : ℕ;  h : t < nt  ⊢ Enc d (kw t * B.g t * UU t x) fun k => kw t * B.g t * B.um t k
    · exact le_trans (le_of_eq (congrArg _ (by simp only [lin]; ring))) (amul (abs_of_nonneg (mul_nonneg (W t h) (g0 t).1)).le (U t h.le))
    --> c : ℕ;  x✝ : c < 7  ⊢ Enc d (-nz c * y c) fun k => (if k = 4 then |(-nz c)| else -nz c) * B.cm c k
    · exact esm (cy c) (-nz c) True
  change 0 < min B.m1 B.m2 at p
  rw [lt_min_iff,Bx.m1,Bx.m2] at p
  --> p : 0 < c0 + B.um nt 3 - B.lu - B.qu - B.um nt 4 ∧ 0 < 0.999864 * (B.km 3 - B.km 4) + B.vm 3 * (c0 + B.um nt 3) - B.lz - B.qz - (|B.vm 3| * B.um nt 4 + |c0 + B.um nt 3| * B.vm 4 + B.lv * (B.qu + B.um nt 4) + (B.qv + B.vm 4) * (B.lu + B.qu + B.um nt 4))
  have lu : _ ≤ B.lu := linb (B.um nt) H
  --> lu : |l1 (B.um nt) d| ≤ B.lu
  have lv : _ ≤ B.lv := linb B.vm H
  --> lv : |l1 B.vm d| ≤ B.lv
  have lz : _ ≤ B.lz := linb B.zm H
  --> lz : |l1 B.zm d| ≤ B.lz
  have qu : _ ≤ B.qu := qb (B.um nt) H
  --> qu : |l2 (B.um nt) d| ≤ B.qu
  have qv : _ ≤ B.qv := qb B.vm H
  --> qv : |l2 B.vm d| ≤ B.qv
  have qz : _ ≤ B.qz := qb B.zm H
  --> qz : |l2 B.zm d| ≤ B.qz
  have u := U nt le_rfl
  --> u : Enc d (UU nt x) (B.um nt)
  rw [Enc,lin12] at u E K
  --> K : |LL x - B.km 3 - (l1 B.km d + l2 B.km d)| ≤ B.km 4
  --> E : |v - B.vm 3 - (l1 B.vm d + l2 B.vm d)| ≤ B.vm 4
  --> u : |UU nt x - B.um nt 3 - (l1 (B.um nt) d + l2 (B.um nt) d)| ≤ B.um nt 4
  have P : 0<c0+UU nt x := by linarith [(abs_le.1 u).1,(abs_le.1 lu).1,(abs_le.1 qu).1,p.1]
  have e : lin B.zm d = 0.999864*lin B.km d+B.vm 3*lin (B.um nt) d+(c0+B.um nt 3)*lin B.vm d+l1 B.vm d*l1 (B.um nt) d := by simp [lin,l1,Bx.zm,ia,ib]; ring
  simp only [lin12] at e
  --> e : l1 B.zm d + l2 B.zm d = 0.999864 * (l1 B.km d + l2 B.km d) + B.vm 3 * (l1 (B.um nt) d + l2 (B.um nt) d) + (c0 + B.um nt 3) * (l1 B.vm d + l2 B.vm d) + l1 B.vm d * l1 (B.um nt) d
  have Q : -v≤0.999864*(LL x/(c0+UU nt x)) := by
    rw [← mul_div_assoc,le_div_iff₀ P]
    --> ⊢ -v * (c0 + UU nt x) ≤ 0.999864 * LL x
    have M := aadd (aadd (amul (le_refl |B.vm 3|) u) (amul (le_refl |c0+B.um nt 3|) E)) (aadd (amul lv (aadd qu u)) (amul (aadd qv E) (aadd (aadd lu qu) u)))
    linarith only [e,(abs_le.1 M).1,(abs_le.1 K).1,(abs_le.1 lz).1,(abs_le.1 qz).1,p.2]
  refine ⟨P,B.g,g0,?_⟩
  --> ⊢ ee ≤ 0.999864 * (LL x / (c0 + UU nt x)) + ∑ t ∈ range nt, kw t * (B.g t * UU t x - B.g t ^ 2 / 2) - ∑ c ∈ range 7, nz c * cap (Y c) x
  have S := sum_le_sum (s:=range 7) fun i _ => mul_le_mul_of_nonneg_left (c i) (show 0≤nz i by unfold nz; /-> ⊢ 0 ≤ if i = 0 then 5 else if i = 1 then 7 else 1 -/ split_ifs <;> norm_num)
  --> S : ∑ i ∈ range 7, nz i * cap (Y i) x ≤ ∑ i ∈ range 7, nz i * y i
  simp only [v,neg_mul,sum_neg_distrib,mul_assoc,mul_div_assoc] at Q
  --> Q : -(∑ x_1 ∈ range nt, kw x_1 * (B.g x_1 * UU x_1 x) + -∑ x ∈ range 7, nz x * y x + (-∑ x ∈ range nt, kw x * (B.g x ^ 2 / 2) - ee)) ≤ 0.999864 * (LL x / (c0 + UU nt x))
  simp only [mul_sub,sum_sub_distrib]; /-> ⊢ ee ≤ 0.999864 * (LL x / (c0 + UU nt x)) + (∑ x_1 ∈ range nt, kw x_1 * (B.g x_1 * UU x_1 x) - ∑ x ∈ range nt, kw x * (B.g x ^ 2 / 2)) - ∑ c ∈ range 7, nz c * cap (Y c) x -/ linarith
lemma skp {B : Bx} {d x m} (h : B.sk m=1) (s : 50≤ ss m x) : GE' B d x m := by
  have a : (2.7:ℝ)^50 ≤ Real.exp 50 := by
    rw [show Real.exp 50=Real.exp 1^50 by simp]; gcongr; /-> ⊢ 2.7 ≤ Real.exp 1 -/ linarith [Real.exp_one_gt_d9]
  have b := mul_le_mul a (Real.add_one_le_exp (ss m x-50)) (by linarith) (Real.exp_pos _).le
  --> b : 2.7 ^ 50 * (ss m x - 50 + 1) ≤ Real.exp 50 * Real.exp (ss m x - 50)
  rw [← Real.exp_add,add_sub_cancel] at b
  --> b : 2.7 ^ 50 * (ss m x - 50 + 1) ≤ Real.exp (ss m x)
  have k (u : ℝ) (h : |u|≤2*ss m x) : |u*G (gA m) (vec (gy m)) x|≤tiny := by
    change |u*Real.exp (-ss m x)|≤_
    --> ⊢ |u * Real.exp (-ss m x)| ≤ tiny
    rw [abs_mul,Real.abs_exp,Real.exp_neg,mul_inv_le_iff₀ (Real.exp_pos _),tiny]; norm_num at b; linarith
  constructor
  --> ⊢ Enc d (G (gA m) (vec (gy m)) x) (B.gm m)
  · simpa [Enc,lin,Bx.gm,h] using k 1 (by rw [abs_one]; /-> ⊢ 1 ≤ 2 * ss m x -/ linarith)
  --> ⊢ Enc d ((3 - 2 * ss m x) * G (gA m) (vec (gy m)) x) (B.lm m)
  · simpa [Enc,lin,Bx.lm,h] using k (3-2*ss m x) (abs_le.2 ⟨by linarith,by linarith⟩)
lemma ex4 {x D : ℝ} (h : |x|≤D) : |Real.exp x-(1+x+x^2/2+x^3/6)| ≤ if D<1 then D^4*5/96 else Real.exp D-(1+D+D^2/2+D^3/6) := by
  have p (n : ℕ) := pow_le_pow_left₀ (abs_nonneg _) h n
  --> p : ∀ (n : ℕ), |x| ^ n ≤ D ^ n
  have q (n : ℕ) := abs_le.1 ((abs_pow x n).trans_le (p n))
  --> q : ∀ (n : ℕ), -D ^ n ≤ x ^ n ∧ x ^ n ≤ D ^ n
  split_ifs with k
  --> k : D < 1  ⊢ |Real.exp x - (1 + x + x ^ 2 / 2 + x ^ 3 / 6)| ≤ D ^ 4 * 5 / 96
  · obtain ⟨b,c⟩ := abs_le.1 (Real.exp_bound (h.trans k.le) (n:=4) (by norm_num))
    --> b : -(|x| ^ 4 * (↑(Nat.succ 4) / (↑(Nat.factorial 4) * ↑4))) ≤ Real.exp x - ∑ m ∈ range 4, x ^ m / ↑m.factorial
    --> c : Real.exp x - ∑ m ∈ range 4, x ^ m / ↑m.factorial ≤ |x| ^ 4 * (↑(Nat.succ 4) / (↑(Nat.factorial 4) * ↑4))
    norm_num [sum_range_succ,Nat.factorial] at b c
    --> b : 1 + x + x ^ 2 / 2 + x ^ 3 / 6 ≤ Real.exp x + |x| ^ 4 * (5 / 96)
    --> c : Real.exp x ≤ |x| ^ 4 * (5 / 96) + (1 + x + x ^ 2 / 2 + x ^ 3 / 6)
    rw [abs_le]; /-> ⊢ -(D ^ 4 * 5 / 96) ≤ … ∧ Real.exp x - (1 + x + x ^ 2 / 2 + x ^ 3 / 6) ≤ D ^ 4 * 5 / 96 -/ constructor <;> linarith [p 4]
  --> k : ¬D < 1
  --> ⊢ |Real.exp x - (1 + x + x ^ 2 / 2 + x ^ 3 / 6)| ≤ Real.exp D - (1 + D + D ^ 2 / 2 + D ^ 3 / 6)
  · have S (y : ℝ) := (hasSum_nat_add_iff' 4).2 (NormedSpace.expSeries_div_hasSum_exp y)
    --> S : ∀ (y : ℝ), HasSum (fun n => y ^ (n + 4) / ↑(n + 4).factorial) (NormedSpace.exp y - ∑ i ∈ range 4, y ^ i / ↑i.factorial)
    have := (S x).norm_le_of_bounded (S D) fun n => by
      --> n : ℕ  ⊢ ‖x ^ (n + 4) / ↑(n + 4).factorial‖ ≤ D ^ (n + 4) / ↑(n + 4).factorial
      rw [Real.norm_eq_abs,abs_div,abs_pow,Nat.abs_cast]; /-> ⊢ |x| ^ (n + 4) / ↑(n + 4).factorial ≤ D ^ (n + 4) / ↑(n + 4).factorial -/ gcongr
    --> this : ‖NormedSpace.exp x - ∑ i ∈ range 4, x ^ i / ↑i.factorial‖ ≤ NormedSpace.exp D - ∑ i ∈ range 4, D ^ i / ↑i.factorial
    simpa [← Real.exp_eq_exp_ℝ,sum_range_succ,Nat.factorial] using this
lemma wb {q : ℕ → ℝ} {d : Space} {r h : ℝ} (H : ‖d‖≤h) (L : |l1 q d| ≤ r*h) : |2*l1 q d+‖d‖^2| ≤ (2*r+h)*h := by
  obtain ⟨a,b⟩ := abs_le.1 L
  --> a : -(r * h) ≤ l1 q d;  b : l1 q d ≤ r * h
  rw [abs_le]; /-> ⊢ -((2 * r + h) * h) ≤ 2 * l1 q d + ‖d‖ ^ 2 ∧ 2 * l1 q d + ‖d‖ ^ 2 ≤ (2 * r + h) * h -/ constructor <;> linarith [pow_le_pow_left₀ (norm_nonneg _) H 2,sq_nonneg ‖d‖]
lemma rmod {q : ℕ → ℝ} {d : Space} {r h y v a b e : ℝ} (H : ‖d‖≤h) (L : |l1 q d| ≤ r*h)
    (E : |y-v-a*(2*l1 q d+‖d‖^2)-b/4*(2*l1 q d+‖d‖^2)^2| ≤ e) :
    Enc d y fun k => if k<3 then 2*a*q k else if k=3 then v else if k=4 then e+|b| *((4*r+h)*h^3)/4 else if k<8 then b*q (ia k)*q (ib k)+a else 2*b*q (ia k)*q (ib k) := by
  have N : |‖d‖^2|≤h^2 := by rw [abs_sq]; /-> ⊢ ‖d‖ ^ 2 ≤ h ^ 2 -/ gcongr
  have M := aadd E (amul (le_refl |b|) (amul (aadd L (amul (abs_of_pos (show (0:ℝ)<1/4 by norm_num)).le N)) N))
  --> M : |y - v - a * (2 * l1 q d + ‖d‖ ^ 2) - b / 4 * (2 * l1 q d + ‖d‖ ^ 2) ^ 2 + b * ((l1 q d + 1 / 4 * ‖d‖ ^ 2) * ‖d‖ ^ 2)| ≤ e + |b| * ((r * h + 1 / 4 * h ^ 2) * h ^ 2)
  exact le_trans (le_of_eq (congrArg _ (by simp [lin,l1,ns,ia,ib]; ring))) (M.trans_eq (by norm_num only [if_true,if_false]; /-> ⊢ e + |b| * ((r * h + 1 / 4 * h ^ 2) * h ^ 2) = e + |b| * ((4 * r + h) * h ^ 3) / 4 -/ ring))
lemma inv3 {t D : ℝ} (p : 0≤t) (h : |t^2-1|≤D) (k : D≤0.36) : 1/t ≤ 1+D^3/2-(t^2-1)/2+3/8*(t^2-1)^2 := by
  have a := (abs_le.1 h).1
  --> a : -D ≤ t ^ 2 - 1
  have D0 := (abs_nonneg _).trans h
  --> D0 : 0 ≤ D
  have b : 0.8≤t := by nlinarith
  rw [div_le_iff₀ (by linarith)]
  --> ⊢ 1 ≤ (1 + D ^ 3 / 2 - (t ^ 2 - 1) / 2 + 3 / 8 * (t ^ 2 - 1) ^ 2) * t
  rcases le_total 1 t with l|l
  --> l : 1 ≤ t
  · have := sub_nonneg.2 l
    --> this : 0 ≤ t - 1
    have : 0≤(t-1)^3*(3*t^2+9*t+8)+4*D^3*t := by positivity
    linarith
  --> l : t ≤ 1
  · have q (n : ℕ) := pow_le_pow_left₀ (by norm_num) b n
    --> q : ∀ (n : ℕ), 0.8 ^ n ≤ t ^ n
    have c : 0≤(1-t)^3*(4*t*(t+1)^3-(3*t^2+9*t+8)) := mul_nonneg (pow_nonneg (by linarith) _) (by linarith [q 3,q 4,sq_nonneg (t-0.8)])
    linarith [mul_le_mul_of_nonneg_right (pow_le_pow_left₀ (show 0≤1-t^2 by nlinarith) (show 1-t^2≤D by linarith) 3) p]
lemma nexp (p y : ℕ → ℝ) (x : Space) : ‖x-vec y‖^2 = ‖vec p-vec y‖^2+(2*l1 (fun k => p k-y k) (x-vec p)+‖x-vec p‖^2) := by
  simp [ns,l1,veck]; /-> ⊢ (x.ofLp 0 - y 0) ^ 2 + (x.ofLp 1 - y 1) ^ 2 + (x.ofLp 2 - y 2) ^ 2 = (p 0 - y 0) ^ 2 + (p 1 - y 1) ^ 2 + (p 2 - y 2) ^ 2 + (2 * ((p 0 - y 0) * (x.ofLp 0 - p 0) + (p 1 - y 1) * (x.ofLp 1 - p 1) + (p 2 - y 2) * (x.ofLp 2 - p 2)) + ((x.ofLp 0 - p 0) ^ 2 + (x.ofLp 1 - p 1) ^ 2 + (x.ofLp 2 - p 2) ^ 2)) -/ ring
lemma bnear (O : Of) (B : Bx) (f : B.f=0) {x} (W : ∀ t<nt, 0≤kw t) (A : ∀ m<ng, 0.001≤gA m) (H : ‖x-vec (cp B.n)‖≤B.h) (p : 0<Numerics.box B.f B.n B.h) : OK x := by
  refine bfin O B W H (fun m hm => ?_) (fun c => ?_) p
  --> m : ℕ;  hm : m < ng  ⊢ GE' B (x - vec (cp B.n)) x m
  · have a : 0≤gA m := by linarith [A m hm]
    have q : B.q m = _ := vn (cp B.n) (gy m)
    --> q : B.q m = ‖vec (cp B.n) - vec (gy m)‖
    by_cases s : B.sk m=1
    --> s : B.sk m = 1
    · refine skp s ?_
      --> ⊢ 50 ≤ ss m x
      have : 50<gA m*max (B.q m-B.h) 0^2 := by simpa [Bx.sk,f] using s
      refine this.le.trans ?_
      --> ⊢ gA m * max (B.q m - B.h) 0 ^ 2 ≤ ss m x
      unfold ss; gcongr; refine max_le ?_ (norm_nonneg _)
      --> ⊢ B.q m - B.h ≤ ‖x - vec (gy m)‖
      linarith [norm_sub_le_norm_sub_add_norm_sub (vec (cp B.n)) x (vec (gy m)),norm_sub_rev x (vec (cp B.n))]
    --> s : ¬B.sk m = 1
    have e := nexp (cp B.n) (gy m) x
    --> e : ‖x - vec (gy m)‖ ^ 2 = ‖vec (cp B.n) - vec (gy m)‖ ^ 2 + (2 * l1 (fun k => cp B.n k - gy m k) (x - vec (cp B.n)) + ‖x - vec (cp B.n)‖ ^ 2)
    generalize x-vec (cp B.n) = d at *
    --> d : Space;  H : ‖d‖ ≤ B.h
    --> e : ‖x - vec (gy m)‖ ^ 2 = ‖vec (cp B.n) - vec (gy m)‖ ^ 2 + (2 * l1 (fun k => cp B.n k - gy m k) d + ‖d‖ ^ 2)
    --> ⊢ GE' B d x m
    have L : _ ≤ B.q m*B.h := linb (B.dq m) H
    --> L : |l1 (B.dq m) d| ≤ B.q m * B.h
    obtain ⟨z,hz⟩ : ∃ z, z= -(gA m*(2*l1 (B.dq m) d+‖d‖^2)) := ⟨_,rfl⟩
    have D : |z|≤B.dd m := by rw [hz,abs_neg,Bx.dd,if_neg s]; /-> ⊢ |gA m * (2 * l1 (B.dq m) d + ‖d‖ ^ 2)| ≤ gA m * ((2 * B.q m + B.h) * B.h) -/ exact amul (abs_of_nonneg a).le (wb H L)
    have S : ss m x = gA m*B.q m^2-z := by rw [ss,e,q,hz]; unfold Bx.dq; /-> ⊢ gA m * (‖vec (cp B.n) - vec (gy m)‖ ^ 2 + (2 * l1 (fun k => cp B.n k - gy m k) d + ‖d‖ ^ 2)) = gA m * ‖vec (cp B.n) - vec (gy m)‖ ^ 2 - -(gA m * (2 * l1 (fun k => cp B.n k - gy m k) d + ‖d‖ ^ 2)) -/ ring
    have ex : B.ex m = Real.exp (-(gA m*B.q m^2)) := if_neg s
    have ea : |B.ex m|≤B.ex m := by rw [ex,Real.abs_exp]
    have ge : G (gA m) (vec (gy m)) x = B.ex m*Real.exp z := by
      rw [ex,← Real.exp_add]; /-> ⊢ G (gA m) (vec (gy m)) x = Real.exp (-(gA m * B.q m ^ 2) + z) -/ exact congrArg Real.exp (by unfold ss at S; /-> S : gA m * ‖x - vec (gy m)‖ ^ 2 = gA m * B.q m ^ 2 - z  ⊢ -(gA m * ‖x - vec (gy m)‖ ^ 2) = -(gA m * B.q m ^ 2) + z -/ linarith)
    have r4 : _ ≤ B.sg m := (ex4 D).trans_eq (if_neg s).symm
    --> r4 : |Real.exp z - (1 + z + z ^ 2 / 2 + z ^ 3 / 6)| ≤ B.sg m
    have r3 : |z^3/6+(Real.exp z-(1+z+z^2/2+z^3/6))| ≤ B.rr m := by
      rw [Bx.rr,if_neg s]; refine aadd ?_ r4
      --> ⊢ |z ^ 3 / 6| ≤ B.dd m ^ 3 / 6
      rw [abs_div,abs_pow,Nat.abs_ofNat]; /-> ⊢ |z| ^ 3 / 6 ≤ B.dd m ^ 3 / 6 -/ gcongr
    unfold GE' Bx.gm Bx.lm; simp only [Bx.ww,if_neg s]
    refine ⟨rmod H L (le_trans (le_of_eq (congrArg _ ?_)) (amul ea r3)),rmod H L (le_trans (le_of_eq (congrArg _ ?_))
      (amul ea (aadd (amul (aadd (le_refl |B.pv m+6|) (amul abs_two.le D)) r3) (amul (show |(-6:ℝ)|≤6 by norm_num) r4))))⟩
    --> ⊢ G (gA m) (vec (gy m)) x - B.ex m - B.a1 m * (2 * l1 (B.dq m) d + ‖d‖ ^ 2) - B.a2 m / 4 * (2 * l1 (B.dq m) d + ‖d‖ ^ 2) ^ 2 = B.ex m * (z ^ 3 / 6 + (Real.exp z - (1 + z + z ^ 2 / 2 + z ^ 3 / 6)))
    all_goals
      simp only [ge,S,Bx.b1,Bx.b2,Bx.a1,Bx.a2,Bx.pv,if_neg s]; generalize Real.exp z=E; rw [hz]; ring
  --> c : ℕ  ⊢ ∃ y, cap (Y c) x ≤ y ∧ Enc (x - vec (cp B.n)) y (B.cm c)
  · have f1 : ¬B.f=1 := by omega
    unfold Bx.cm; simp only [if_neg f1]
    by_cases s : (2*B.r c+B.h)*B.h<0.36*B.r c^2 ∧ 0.000004<B.r c
    swap
    --> s : ¬((2 * B.r c + B.h) * B.h < 0.36 * B.r c ^ 2 ∧ 4e-6 < B.r c)  ⊢ (long)
    · exact ⟨250000,min_le_right _ _,by simp [Enc,lin,s]⟩
    --> s : (2 * B.r c + B.h) * B.h < 0.36 * B.r c ^ 2 ∧ 4e-6 < B.r c  ⊢ (long)
    simp only [if_pos s]
    --> ⊢ ∃ y, cap (Y c) x ≤ y ∧ Enc (x - vec (cp B.n)) y fun k => if k < 3 then 2 * B.c1 c * B.dr c k else if k = 3 then (1 + ((2 * B.r c + B.h) * B.h / B.r c ^ 2) ^ 3 / 2) / B.r c else if k = 4 then 0 + |B.c2 c| * ((4 * B.r c + B.h) * B.h ^ 3) / 4 else if k < 8 then B.c2 c * B.dr c (ia k) * B.dr c (ib k) + B.c1 c else 2 * B.c2 c * B.dr c (ia k) * B.dr c (ib k)
    have e : ‖x-Y c‖^2=_+(2*l1 (B.dr c) _+_) := nexp (cp B.n) (ny c) x
    --> e : ‖x - Y c‖ ^ 2 = ‖vec (cp B.n) - vec (ny c)‖ ^ 2 + (2 * l1 (B.dr c) (x - vec (cp B.n)) + ‖x - vec (cp B.n)‖ ^ 2)
    rw [← show B.r c=_ from vn (cp B.n) (ny c)] at e
    --> e : ‖x - Y c‖ ^ 2 = B.r c ^ 2 + (2 * l1 (B.dr c) (x - vec (cp B.n)) + ‖x - vec (cp B.n)‖ ^ 2)
    generalize x-vec (cp B.n) = d at *
    --> d : Space;  H : ‖d‖ ≤ B.h;  e : ‖x - Y c‖ ^ 2 = B.r c ^ 2 + (2 * l1 (B.dr c) d + ‖d‖ ^ 2)
    --> ⊢ ∃ y, cap (Y c) x ≤ y ∧ Enc d y …
    have r : 0<B.r c := by linarith [s.2]
    have L : _ ≤ B.r c*B.h := linb (B.dr c) H
    --> L : |l1 (B.dr c) d| ≤ B.r c * B.h
    refine ⟨(1+((2*B.r c+B.h)*B.h/B.r c^2)^3/2)/B.r c+B.c1 c*(2*l1 (B.dr c) d+‖d‖^2)+B.c2 c/4*(2*l1 (B.dr c) d+‖d‖^2)^2,?_,rmod H L (abs_nonpos_iff.2 (by ring))⟩
    --> ⊢ cap (Y c) x ≤ … + B.c1 c * (2 * l1 (B.dr c) d + ‖d‖ ^ 2) + B.c2 c / 4 * (2 * l1 (B.dr c) d + ‖d‖ ^ 2) ^ 2
    have b := wb H L
    --> b : |2 * l1 (B.dr c) d + ‖d‖ ^ 2| ≤ (2 * B.r c + B.h) * B.h
    generalize 2*l1 (B.dr c) d+‖d‖^2=w at *
    --> w : ℝ;  e : ‖x - Y c‖ ^ 2 = B.r c ^ 2 + w;  b : |w| ≤ (2 * B.r c + B.h) * B.h
    --> ⊢ cap (Y c) x ≤ (1 + ((2 * B.r c + B.h) * B.h / B.r c ^ 2) ^ 3 / 2) / B.r c + B.c1 c * w + B.c2 c / 4 * w ^ 2
    have z : (‖x-Y c‖/B.r c)^2-1=w/B.r c^2 := by rw [div_pow,e]; field_simp; /-> ⊢ B.r c ^ 2 + w - B.r c ^ 2 = w -/ ring
    have I := inv3 (t:=‖x-Y c‖/B.r c) (D:=(2*B.r c+B.h)*B.h/B.r c^2) (by positivity) (by rw [z,abs_div,abs_sq]; gcongr) ((div_le_iff₀ (by positivity)).2 s.1.le)
    --> I : 1 / (‖x - Y c‖ / B.r c) ≤ 1 + ((2 * B.r c + B.h) * B.h / B.r c ^ 2) ^ 3 / 2 - ((‖x - Y c‖ / B.r c) ^ 2 - 1) / 2 + 3 / 8 * ((‖x - Y c‖ / B.r c) ^ 2 - 1) ^ 2
    rw [z,one_div_div] at I
    --> I : B.r c / ‖x - Y c‖ ≤ … - w / B.r c ^ 2 / 2 + 3 / 8 * (w / B.r c ^ 2) ^ 2
    refine (min_le_left _ _).trans (le_trans (le_of_eq ?_) ((div_le_div_of_nonneg_right I r.le).trans_eq ?_))
    --> ⊢ 1 / ‖x - Y c‖ = B.r c / ‖x - Y c‖ / B.r c
    · field_simp
    --> ⊢ (1 + … - w / B.r c ^ 2 / 2 + 3 / 8 * (w / B.r c ^ 2) ^ 2) / B.r c = (1 + ((2 * B.r c + B.h) * B.h / B.r c ^ 2) ^ 3 / 2) / B.r c + B.c1 c * w + B.c2 c / 4 * w ^ 2
    · unfold Bx.c1 Bx.c2; field_simp; /-> ⊢ ((2 * B.r c ^ 6 + B.h ^ 3 * (2 * B.r c + B.h) ^ 3 - B.r c ^ 4 * w) * 8 + 2 * B.r c ^ 2 * w ^ 2 * 3) * 4 = 8 * ((2 * B.r c ^ 6 + B.h ^ 3 * (2 * B.r c + B.h) ^ 3 + -(B.r c ^ 4 * w)) * 4 + B.r c ^ 2 * w ^ 2 * 3) -/ ring
lemma cell (w z : ℝ) (p : 0≤z) (K : ℕ) (h : 1≤K) : z≤2*K*w → ∃ i : ℕ, i<K ∧ |z-(2*i+1)*w| ≤ w := by
  induction K,h using Nat.le_induction with
  --> ⊢ z ≤ 2 * ↑1 * w → ∃ i < 1, |z - (2 * ↑i + 1) * w| ≤ w
  | base => intro l; refine ⟨0,one_pos,?_⟩; push_cast at *; rw [abs_le]; /-> l : z ≤ 2 * 1 * w  ⊢ -w ≤ z - (2 * 0 + 1) * w ∧ z - (2 * 0 + 1) * w ≤ w -/ constructor <;> linarith
  | succ K _ ih =>
    --> ih : z ≤ 2 * ↑K * w → ∃ i < K, |z - (2 * ↑i + 1) * w| ≤ w
    --> ⊢ z ≤ 2 * ↑(K + 1) * w → ∃ i < K + 1, |z - (2 * ↑i + 1) * w| ≤ w
    intro l
    --> l : z ≤ 2 * ↑(K + 1) * w
    rcases le_total z (2*K*w) with a|a
    --> a : z ≤ 2 * ↑K * w
    · obtain ⟨i,b,c⟩ := ih a; /-> i : ℕ;  b : i < K;  c : |z - (2 * ↑i + 1) * w| ≤ w -/ exact ⟨i,by omega,c⟩
    --> a : 2 * ↑K * w ≤ z
    · refine ⟨K,by omega,?_⟩; push_cast at l; rw [abs_le]; /-> l : z ≤ 2 * (↑K + 1) * w  ⊢ -w ≤ z - (2 * ↑K + 1) * w ∧ z - (2 * ↑K + 1) * w ≤ w -/ constructor <;> linarith
lemma allOK (F : Facts) (x : Space) : OK x := by
  have O := ofF F
  --> O : Of
  obtain ⟨-,-,W,-,-,A,Yb,far,⟨n0,h0,c0⟩,tr,-⟩ := F
  --> W : ∀ t < nt, 0 < ka t ∧ 0 ≤ kw t ∧ 1 ≤ ka t * 400;  A : ∀ m < ng, 1e-3 ≤ gA m
  --> Yb : ∀ m < ng, ∀ k < 3, |gy m k| ≤ 10;  far : 0 < Numerics.box 1 0 0;  n0 : 0 < nn;  h0 : hw 0 = 315
  --> c0 : ∀ k < 3, cp 0 k = 0
  --> tr : ∀ n < nn, ch n = 0 ∧ 0 < Numerics.box 0 n (1.7321 * hw n) ∨ 0 < ks n ∧ ∀ i < ks n, ∀ j < ks n, ∀ l < ks n, n < kid n i j l ∧ kid n i j l < nn ∧ ↑(ks n) * hw (kid n i j l) = hw n ∧ ∀ k < 3, cp (kid n i j l) k = cp n k - hw n + (2 * pick k ↑i ↑j ↑l + 1) * hw (kid n i j l)
  replace W := fun t h => (W t h).2.1
  --> W : ∀ t < nt, 0 ≤ kw t
  by_cases h : ∀ k, |x k|≤315
  --> h : ∀ (k : Fin 3), |x.ofLp k| ≤ 315
  · suffices ∀ j n, nn-n=j → n<nn → (∀ k : Fin 3, |x k-cp n k|≤hw n) → OK x from
      this _ 0 rfl n0 fun k => by simpa [h0,c0 k k.2] using h k
    --> ⊢ ∀ (j n : ℕ), nn - n = j → n < nn → (∀ (k : Fin 3), |x.ofLp k - cp n ↑k| ≤ hw n) → OK x
    intro j; induction j using Nat.strong_induction_on with | _ j ih => ?_
    --> j : ℕ
    --> ih : ∀ m < j, ∀ (n : ℕ), nn - n = m → n < nn → (∀ (k : Fin 3), |x.ofLp k - cp n ↑k| ≤ hw n) → OK x
    --> ⊢ ∀ (n : ℕ), nn - n = j → n < nn → (∀ (k : Fin 3), |x.ofLp k - cp n ↑k| ≤ hw n) → OK x
    intro n e l b
    --> n : ℕ;  e : nn - n = j;  l : n < nn;  b : ∀ (k : Fin 3), |x.ofLp k - cp n ↑k| ≤ hw n
    rcases tr n l with ⟨-,p⟩|⟨p,r⟩
    --> p : 0 < Numerics.box 0 n (1.7321 * hw n)
    · refine bnear O ⟨0,n,1.7321*hw n⟩ rfl W A ?_ p
      --> ⊢ ‖x - vec (cp { f := 0, n := n, h := 1.7321 * hw n }.n)‖ ≤ { f := 0, n := n, h := 1.7321 * hw n }.h
      have p := (abs_nonneg _).trans (b 0)
      --> p : 0 ≤ hw n
      have s (k) := pow_le_pow_left₀ (abs_nonneg _) (b k) 2
      --> s : ∀ (k : Fin 3), |x.ofLp k - cp n ↑k| ^ 2 ≤ hw n ^ 2
      simp only [sq_abs] at s
      --> s : ∀ (k : Fin 3), (x.ofLp k - cp n ↑k) ^ 2 ≤ hw n ^ 2
      refine le_of_sq_le_sq ?_ (by dsimp only; /-> ⊢ 0 ≤ 1.7321 * hw n -/ positivity)
      --> ⊢ ‖x - vec (cp { f := 0, n := n, h := 1.7321 * hw n }.n)‖ ^ 2 ≤ { f := 0, n := n, h := 1.7321 * hw n }.h ^ 2
      simp only [ns,PiLp.sub_apply,veck]; /-> ⊢ (x.ofLp 0 - cp n ↑0) ^ 2 + (x.ofLp 1 - cp n ↑1) ^ 2 + (x.ofLp 2 - cp n ↑2) ^ 2 ≤ (1.7321 * hw n) ^ 2 -/ linarith [s 0,s 1,s 2,sq_nonneg (hw n)]
    --> p : 0 < ks n
    --> r : ∀ i < ks n, ∀ j < ks n, ∀ l < ks n, n < kid n i j l ∧ kid n i j l < nn ∧ ↑(ks n) * hw (kid n i j l) = hw n ∧ ∀ k < 3, cp (kid n i j l) k = cp n k - hw n + (2 * pick k ↑i ↑j ↑l + 1) * hw (kid n i j l)
    have K : (ks n:ℝ)≠0 := by positivity
    choose i li hi using fun k : Fin 3 => cell (hw n/ks n) (x k-cp n k+hw n) (by linarith [(abs_le.1 (b k)).1]) (ks n) p (by rw [mul_assoc,mul_div_cancel₀ _ K]; /-> k : Fin 3  ⊢ x.ofLp k - cp n ↑k + hw n ≤ 2 * hw n -/ linarith [(abs_le.1 (b k)).2])
    --> i : Fin 3 → ℕ;  li : ∀ (k : Fin 3), i k < ks n
    --> hi : ∀ (k : Fin 3), |x.ofLp k - cp n ↑k + hw n - (2 * ↑(i k) + 1) * (hw n / ↑(ks n))| ≤ hw n / ↑(ks n)
    obtain ⟨a,a',u,v⟩ := r _ (li 0) _ (li 1) _ (li 2)
    --> a : n < kid n (i 0) (i 1) (i 2);  a' : kid n (i 0) (i 1) (i 2) < nn
    --> u : ↑(ks n) * hw (kid n (i 0) (i 1) (i 2)) = hw n
    --> v : ∀ k < 3, cp (kid n (i 0) (i 1) (i 2)) k = cp n k - hw n + (2 * pick k ↑(i 0) ↑(i 1) ↑(i 2) + 1) * hw (kid n (i 0) (i 1) (i 2))
    refine ih (nn-kid n (i 0) (i 1) (i 2)) (by omega) _ rfl a' fun k => ?_
    --> k : Fin 3  ⊢ |x.ofLp k - cp (kid n (i 0) (i 1) (i 2)) ↑k| ≤ hw (kid n (i 0) (i 1) (i 2))
    have P : pick k (i 0) (i 1) (i 2)=i k := by fin_cases k <;> simp [pick]
    have w : hw (kid n (i 0) (i 1) (i 2))=hw n/ks n := by rw [eq_div_iff K]; /-> ⊢ hw (kid n (i 0) (i 1) (i 2)) * ↑(ks n) = hw n -/ linarith
    rw [v k k.2,P,w]
    --> ⊢ |x.ofLp k - (cp n ↑k - hw n + (2 * ↑(i k) + 1) * (hw n / ↑(ks n)))| ≤ hw n / ↑(ks n)
    exact le_trans (le_of_eq (congrArg _ (by ring))) (hi k)
  --> h : ¬∀ (k : Fin 3), |x.ofLp k| ≤ 315
  obtain ⟨k,h⟩ := not_forall.1 h
  --> k : Fin 3;  h : ¬|x.ofLp k| ≤ 315
  have D (y : ℕ → ℝ) (b : |y k|≤10) : 246≤‖x-vec y‖ := by
    have := PiLp.norm_apply_le (x-vec y) k
    --> this : ‖(x - vec y).ofLp k‖ ≤ ‖x - vec y‖
    simp only [PiLp.sub_apply,veck,Real.norm_eq_abs] at this
    --> this : |x.ofLp k - y ↑k| ≤ ‖x - vec y‖
    linarith [abs_sub_abs_le_abs_sub (x k) (y k)]
  refine bfin O ⟨1,0,0⟩ (d:=0) W (by simp) (fun m h => skp (by simp [Bx.sk]) ?_) (fun c => ?_) far
  --> m : ℕ;  h : m < ng  ⊢ 50 ≤ ss m x
  · have a := A m h; have b := D _ (Yb m h k k.2)
    --> a : 1e-3 ≤ gA m;  b : 246 ≤ ‖x - vec (gy m)‖
    trans 0.001*246^2
    --> ⊢ 50 ≤ 1e-3 * 246 ^ 2
    · norm_num
    --> ⊢ 1e-3 * 246 ^ 2 ≤ ss m x
    · exact mul_le_mul a (by gcongr) (by norm_num) (by linarith)
  --> c : ℕ  ⊢ ∃ y, cap (Y c) x ≤ y ∧ Enc 0 y ({ f := 1, n := 0, h := 0 }.cm c)
  · have b := D (ny c) (by unfold ny pick; split_ifs <;> norm_num [abs_le])
    --> b : 246 ≤ ‖x - vec (ny c)‖
    exact ⟨0.02,(min_le_left _ _).trans ((one_div_le_one_div_of_le (by norm_num) b).trans (by norm_num)),by simp [Enc,Bx.cm,lin]⟩
lemma kern (F : Facts) {r : ℝ} (p : 0<r) : ∑ t ∈ range nt, kw t*Real.exp (-(ka t*r^2)) ≤ 1/r := by
  obtain ⟨-,-,W,H,-⟩ := F
  --> W : ∀ t < nt, 0 < ka t ∧ 0 ≤ kw t ∧ 1 ≤ ka t * 400
  --> H : ∀ k < 4000001, rad (k + 1) * ∑ t ∈ range nt, kw t * Real.exp (-(ka t * rad k ^ 2)) ≤ 1
  let w := fun r : ℝ => ∑ t ∈ range nt, kw t*Real.exp (-(ka t*r^2))
  have w0 (r) : 0≤w r := sum_nonneg fun t h => mul_nonneg (W t (mem_range.1 h)).2.1 (Real.exp_pos _).le
  rw [le_div_iff₀' p]
  --> ⊢ r * ∑ t ∈ range nt, kw t * Real.exp (-(ka t * r ^ 2)) ≤ 1
  have a (k) : k≤4000000 → r≤rad k → r*w r≤1 := by
    induction k with
    --> ⊢ 0 ≤ 4000000 → r ≤ rad 0 → r * w r ≤ 1
    | zero => intro _ h; norm_num [rad] at h; /-> a✝ : 0 ≤ 4000000;  h : r ≤ 0 -/ linarith
    | succ k ih =>
      --> ih : k ≤ 4000000 → r ≤ rad k → r * w r ≤ 1  ⊢ k + 1 ≤ 4000000 → r ≤ rad (k + 1) → r * w r ≤ 1
      intro a b
      --> a : k + 1 ≤ 4000000;  b : r ≤ rad (k + 1)
      rcases le_total r (rad k) with l|l
      --> l : r ≤ rad k
      · exact ih (by omega) l
      --> l : rad k ≤ r
      refine le_trans (mul_le_mul b (sum_le_sum fun t h => ?_) (w0 r) (by linarith)) (H k (by omega))
      --> t : ℕ;  h : t ∈ range nt  ⊢ kw t * Real.exp (-(ka t * r ^ 2)) ≤ kw t * Real.exp (-(ka t * rad k ^ 2))
      obtain ⟨_,_,_⟩ := W t (mem_range.1 h)
      --> left✝¹ : 0 < ka t;  left✝ : 0 ≤ kw t;  right✝ : 1 ≤ ka t * 400
      have : 0≤rad k := by unfold rad; /-> ⊢ 0 ≤ 20 * (↑k / 4000000) ^ 4 -/ positivity
      gcongr
  have e : rad 4000000=20 := by norm_num [rad]
  rcases le_total r 20 with l|l
  --> l : r ≤ 20
  · exact a _ le_rfl (by rwa [e])
  --> l : 20 ≤ r
  have h := H 4000000 (by norm_num); rw [e] at h
  --> h : rad (4000000 + 1) * ∑ t ∈ range nt, kw t * Real.exp (-(ka t * 20 ^ 2)) ≤ 1
  refine le_trans ?_ ((mul_le_mul_of_nonneg_right (show 20≤rad (4000000+1) by norm_num [rad]) (w0 20)).trans h)
  --> ⊢ r * ∑ t ∈ range nt, kw t * Real.exp (-(ka t * r ^ 2)) ≤ 20 * w 20
  simp only [w,mul_sum]; refine sum_le_sum fun t h => ?_
  --> t : ℕ;  h : t ∈ range nt
  --> ⊢ r * (kw t * Real.exp (-(ka t * r ^ 2))) ≤ 20 * (kw t * Real.exp (-(ka t * 20 ^ 2)))
  obtain ⟨_,b,c⟩ := W t (mem_range.1 h)
  --> left✝ : 0 < ka t;  b : 0 ≤ kw t;  c : 1 ≤ ka t * 400
  have q : r≤20*Real.exp (-(ka t*20^2)- -(ka t*r^2)) := by
    linarith [Real.add_one_le_exp (-(ka t*20^2)- -(ka t*r^2)),mul_le_mul_of_nonneg_right c (show 0≤r^2-400 by nlinarith),sq_nonneg (r-20)]
  rw [Real.exp_sub,← mul_div_assoc,le_div_iff₀ (Real.exp_pos _)] at q
  --> q : r * Real.exp (-(ka t * r ^ 2)) ≤ 20 * Real.exp (-(ka t * 20 ^ 2))
  linarith [mul_le_mul_of_nonneg_left q b]
lemma ons (F : Facts) {t} (h : t<nt) (x : X) (g : Fin 16 → ℝ) :
    (∑ i, (g i*UU t (x i)-g i^2/2))-selfE t/2 ≤ ∑ i, ∑ j ∈ Iio i, g i*g j*Real.exp (-(ka t*‖x i-x j‖^2)) := by
  obtain ⟨-,-,W,-,B,-⟩ := F
  --> W : ∀ t < nt, 0 < ka t ∧ 0 ≤ kw t ∧ 1 ≤ ka t * 400;  B : ∀ m < ng, 0 ≤ gb m ∧ (nt ≤ ty m ∨ 0 < gb m)
  have p := (W t h).1
  --> p : 0 < ka t
  have a : 0<2*ka t := by positivity
  have b {m} (k : m∈range ng) (e : ty m=t) : 0<gb m := (B m (mem_range.1 k)).2.resolve_left (by omega)
  have v := volp (add_pos a a)
  --> v : 0 < vol (2 * ka t + 2 * ka t)
  let c := vol (2*ka t+2*ka t)
  let u := fun z => ∑ i, g i*G (2*ka t) (x i) z
  let s := fun z => ∑ m ∈ range ng, if ty m=t then gc m*G (gb m) (vec (gy m)) z else 0
  have h1 : Has (fun z => u z*u z/c) (∑ i, ∑ j, g i*g j*Real.exp (-(ka t*‖x i-x j‖^2))) := by
    simp only [u,sum_mul_sum,sum_div]
    --> ⊢ Has (fun z => ∑ x_1, ∑ i, g x_1 * G (2 * ka t) (x x_1) z * (g i * G (2 * ka t) (x i) z) / c) …
    refine Has.sum _ fun i _ => Has.sum _ fun j _ => ((gS a a (x i) (x j)).mul (g i*g j/c)).to (fun _ => by ring) ?_
    --> i : Fin 16;  x✝¹ : i ∈ univ;  j : Fin 16;  x✝ : j ∈ univ
    --> ⊢ g i * g j * Real.exp (-(ka t * ‖x i - x j‖ ^ 2)) = g i * g j / c * ovl (2 * ka t) (2 * ka t) (‖x i - x j‖ ^ 2)
    rw [ovl,show 2*ka t*(2*ka t)/(2*ka t+2*ka t)=ka t by field_simp; ring,← mul_assoc,div_mul_cancel₀ _ v.ne']
  have h2 : Has (fun z => u z*s z/c) (∑ i, g i*UU t (x i)) := by
    simp only [u,s,sum_mul_sum,sum_div]; simp only [UU,mul_sum]
    --> ⊢ Has (fun z => ∑ x_1, ∑ i ∈ range ng, (g x_1 * G (2 * ka t) (x x_1) z * if ty i = t then gc i * G (gb i) (vec (gy i)) z else 0) / c) (∑ i, ∑ i_1 ∈ range ng, g i * if ty i_1 = t then gC i_1 * G (gA i_1) (vec (gy i_1)) (x i) else 0)
    refine Has.sum _ fun i _ => Has.sum _ fun m k => ?_
    --> i : Fin 16;  x✝ : i ∈ univ;  m : ℕ;  k : m ∈ range ng
    --> ⊢ Has (fun z => (g i * G (2 * ka t) (x i) z * if ty m = t then gc m * G (gb m) (vec (gy m)) z else 0) / c) (g i * if ty m = t then gC m * G (gA m) (vec (gy m)) (x i) else 0)
    by_cases e : ty m=t
    --> e : ty m = t
    · simp only [gC,e,h,if_true]
      --> ⊢ Has (fun z => g i * G (2 * ka t) (x i) z * (gc m * G (gb m) (vec (gy m)) z) / c) (g i * (gc m * vol (2 * ka t + gb m) / vol (2 * ka t + 2 * ka t) * G (gA m) (vec (gy m)) (x i)))
      exact ((gS a (b k e) (x i) (vec (gy m))).mul (g i*gc m/c)).to (fun _ => by ring) (by simp only [G,gA,e,h,if_true,ovl,c]; /-> ⊢ g i * (… * Real.exp (-(2 * ka t * gb m / (2 * ka t + gb m) * ‖x i - vec (gy m)‖ ^ 2))) = g i * gc m / vol (2 * ka t + 2 * ka t) * (vol (2 * ka t + gb m) * Real.exp (-(2 * ka t * gb m / (2 * ka t + gb m) * ‖x i - vec (gy m)‖ ^ 2))) -/ ring)
    --> e : ¬ty m = t
    · simp [e,Has]
  have h3 : Has (fun z => s z*s z/c) (selfE t) := by
    refine Has.div ?_ c
    --> ⊢ Has (fun z => s z * s z) (∑ m ∈ range ng, if ty m = t then ∑ l ∈ range ng, if ty l = t then gc m * gc l * ovl (gb m) (gb l) (∑ k ∈ range 3, (gy m k - gy l k) ^ 2) else 0 else 0)
    simp only [s,sum_mul_sum]; refine Has.sum _ fun m k => ?_
    --> m : ℕ;  k : m ∈ range ng
    --> ⊢ Has (fun z => ∑ j ∈ range ng, (if ty m = t then gc m * G (gb m) (vec (gy m)) z else 0) * if ty j = t then gc j * G (gb j) (vec (gy j)) z else 0) (if ty m = t then … else 0)
    by_cases e : ty m=t
    --> e : ty m = t
    · simp only [e,if_true]; refine Has.sum _ fun l j => ?_
      --> l : ℕ;  j : l ∈ range ng
      --> ⊢ Has (fun z => gc m * G (gb m) (vec (gy m)) z * if ty l = t then gc l * G (gb l) (vec (gy l)) z else 0) (if ty l = t then … else 0)
      by_cases f : ty l=t
      --> f : ty l = t
      · simp only [f,if_true]
        --> ⊢ Has (fun z => gc m * G (gb m) (vec (gy m)) z * (gc l * G (gb l) (vec (gy l)) z)) (gc m * gc l * …)
        exact ((gS (b k e) (b j f) (vec (gy m)) (vec (gy l))).mul (gc m*gc l)).to (fun _ => by ring) (by rw [vd])
      --> f : ¬ty l = t
      · simp [f,Has]
    --> e : ¬ty m = t
    · simp [e,Has]
  have l := (h2.mul 2).le (h1.add h3) fun z => by
    --> z : Space  ⊢ 2 * (u z * s z / c) ≤ u z * u z / c + s z * s z / c
    rw [← mul_div_assoc,← add_div]; /-> ⊢ 2 * (u z * s z) / c ≤ (u z * u z + s z * s z) / c -/ exact div_le_div_of_nonneg_right (by linarith [sq_nonneg (u z-s z)]) v.le
  --> l : 2 * ∑ i, g i * UU t (x i) ≤ ∑ i, ∑ j, g i * g j * Real.exp (-(ka t * ‖x i - x j‖ ^ 2)) + selfE t
  rw [pair _ fun i j => by rw [norm_sub_rev,mul_comm (g i)]] at l
  --> l : 2 * ∑ i, g i * UU t (x i) ≤ 2 * ∑ i, ∑ j < i, … + ∑ i, g i * g i * Real.exp (-(ka t * ‖x i - x i‖ ^ 2)) + selfE t
  have e (i) : g i*g i*Real.exp (-(ka t*‖x i-x i‖^2))=g i^2 := by simp [sq]
  simp only [e] at l
  --> l : 2 * ∑ i, g i * UU t (x i) ≤ … + ∑ x, g x ^ 2 + selfE t
  rw [sum_sub_distrib,← sum_div]; /-> ⊢ ∑ x_1, g x_1 * UU t (x x_1) - (∑ i, g i ^ 2) / 2 - selfE t / 2 ≤ … -/ linarith
lemma kphi (F : Facts) : Kin fun x => 2*(LL x/(c0+UU nt x)) := by
  have P (x) := (allOK F x).1.ne'
  --> P : ∀ (x : Space), c0 + UU nt x ≠ 0
  let c := fun m => if ty m=nt then gC m else 0
  have U : UU nt = fun x => ∑ m ∈ range ng, c m*G (gA m) (vec (gy m)) x := by funext x; /-> x : Space  ⊢ UU nt x = ∑ m ∈ range ng, c m * G (gA m) (vec (gy m)) x -/ simp [UU,c]
  let b := fun k x => ∑ m ∈ range ng, c m*dG (gA m) (vec (gy m)) k x
  let d := fun k (x : Space) => ∑ m ∈ range ng, c m*((-2*gA m+4*gA m^2*(x k-vec (gy m) k)^2)*G (gA m) (vec (gy m)) x)
  have cu : Continuous fun x => c0+UU nt x := by rw [U]; /-> ⊢ Continuous fun x => c0 + (fun x => ∑ m ∈ range ng, c m * G (gA m) (vec (gy m)) x) x -/ fun_prop
  have cb (k) : Continuous (b k) := by simp only [b,dG]; /-> ⊢ Continuous fun x => ∑ m ∈ range ng, c m * (-2 * gA m * (x.ofLp k - (vec (gy m)).ofLp k) * G (gA m) (vec (gy m)) x) -/ fun_prop
  have cd (k) : Continuous (d k) := by simp only [d]; /-> ⊢ Continuous fun x => ∑ x_1 ∈ range ng, c x_1 * ((-2 * gA x_1 + 4 * gA x_1 ^ 2 * (x.ofLp k - (vec (gy x_1)).ofLp k) ^ 2) * G (gA x_1) (vec (gy x_1)) x) -/ fun_prop
  have D (k) : PD (UU nt) k (b k) := by rw [U]; /-> ⊢ PD (fun x => ∑ m ∈ range ng, c m * G (gA m) (vec (gy m)) x) k (b k) -/ exact fun x => HasDerivAt.fun_sum fun m _ => (pdG _ _ k x).const_mul _
  have E (k) : PD (b k) k (d k) := fun x => HasDerivAt.fun_sum fun m _ =>
    ((((pdc (vec (gy m)) k x).const_mul (-2*gA m)).mul (pdG (gA m) (vec (gy m)) k x)).const_mul (c m)).congr_deriv (by simp only [dG,zero_smul,add_zero]; /-> k : Fin 3;  x : Space;  m : ℕ;  x✝ : m ∈ range ng  ⊢ c m * (-2 * gA m * 1 * G (gA m) (vec (gy m)) x + -2 * gA m * (x.ofLp k - (vec (gy m)).ofLp k) * (-2 * gA m * (x.ofLp k - (vec (gy m)).ofLp k) * G (gA m) (vec (gy m)) x)) = c m * ((-2 * gA m + 4 * gA m ^ 2 * (x.ofLp k - (vec (gy m)).ofLp k) ^ 2) * G (gA m) (vec (gy m)) x) -/ ring)
  have K := kinf (b:=fun k x => b k x/(c0+UU nt x)) (d:=fun k x => d k x/(c0+UU nt x)-(b k x/(c0+UU nt x))^2)
    (fun k => (cb k).div cu P) (fun k => ((cd k).div cu P).sub (((cb k).div cu P).pow 2))
    fun k x => ((E k x).div ((D k x).const_add c0) (P _)).congr_deriv (by have := P x; simp only [zero_smul,add_zero]; /-> k : Fin 3;  x : Space;  this : c0 + UU nt x ≠ 0  ⊢ (d k x * (c0 + UU nt x) - b k x * b k x) / (c0 + UU nt x) ^ 2 = d k x / (c0 + UU nt x) - (b k x / (c0 + UU nt x)) ^ 2 -/ field_simp)
  --> K : Kin fun x => ∑ k, (-(d k x / (c0 + UU nt x) - (b k x / (c0 + UU nt x)) ^ 2) - (b k x / (c0 + UU nt x)) ^ 2)
  convert K using 2 with x
  --> x : Space
  --> ⊢ 2 * (LL x / (c0 + UU nt x)) = ∑ k, (-(d k x / (c0 + UU nt x) - (b k x / (c0 + UU nt x)) ^ 2) - (b k x / (c0 + UU nt x)) ^ 2)
  have : d 0 x+d 1 x+d 2 x = -2*LL x := by
    simp only [d,LL,mul_sum,← sum_add_distrib]; refine sum_congr rfl fun m _ => ?_
    --> m : ℕ;  x✝ : m ∈ range ng
    --> ⊢ c m * ((-2 * gA m + 4 * gA m ^ 2 * (x.ofLp 0 - (vec (gy m)).ofLp 0) ^ 2) * G (gA m) (vec (gy m)) x) + c m * ((-2 * gA m + 4 * gA m ^ 2 * (x.ofLp 1 - (vec (gy m)).ofLp 1) ^ 2) * G (gA m) (vec (gy m)) x) + c m * ((-2 * gA m + 4 * gA m ^ 2 * (x.ofLp 2 - (vec (gy m)).ofLp 2) ^ 2) * G (gA m) (vec (gy m)) x) = -2 * if ty m = nt then gC m * gA m * ((3 - 2 * ss m x) * G (gA m) (vec (gy m)) x) else 0
    simp only [c,ss,ns,PiLp.sub_apply]; /-> ⊢ (if ty m = nt then gC m else 0) * … + (if ty m = nt then gC m else 0) * … + (if ty m = nt then gC m else 0) * … = -2 * if ty m = nt then gC m * gA m * ((3 - 2 * (gA m * ((x.ofLp 0 - (vec (gy m)).ofLp 0) ^ 2 + (x.ofLp 1 - (vec (gy m)).ofLp 1) ^ 2 + (x.ofLp 2 - (vec (gy m)).ofLp 2) ^ 2))) * G (gA m) (vec (gy m)) x) else 0 -/ split_ifs <;> ring
  rw [Fin.sum_univ_three]; /-> ⊢ 2 * (LL x / (c0 + UU nt x)) = -(d 0 x / (c0 + UU nt x) - (b 0 x / (c0 + UU nt x)) ^ 2) - (b 0 x / (c0 + UU nt x)) ^ 2 + (-(d 1 x / (c0 + UU nt x) - (b 1 x / (c0 + UU nt x)) ^ 2) - (b 1 x / (c0 + UU nt x)) ^ 2) + (-(d 2 x / (c0 + UU nt x) - (b 2 x / (c0 + UU nt x)) ^ 2) - (b 2 x / (c0 + UU nt x)) ^ 2) -/ linear_combination this/(c0+UU nt x)
lemma low (F : Facts) (f) (s : particles.IsState f) : Numerics.lower ≤ particles.energy f := by
  have t : Test f := ⟨s.1,s.2.1⟩
  choose a ha la using kphi F f t
  --> a : Fin 16 → ℝ
  --> ha : ∀ (i : Fin 16), Has (fun x => (fun x => 2 * (LL x / (c0 + UU nt x))) (x i) * f x ^ 2) (a i)
  --> la : ∀ (i : Fin 16), a i ≤ TT f i
  choose b hb lb using fun c => hardy (Y c) f t
  --> b : ℕ → Fin 16 → ℝ
  --> hb : ∀ (c : ℕ) (i : Fin 16), Has (fun x => (fun x => 250000 * (1 / ‖x - Y c‖ - cap (Y c) x)) (x i) * f x ^ 2) (b c i)
  --> lb : ∀ (c : ℕ) (i : Fin 16), b c i ≤ TT f i
  choose g hg lg using fun x => (allOK F x).2
  --> g : Space → ℕ → ℝ;  hg : ∀ (x : Space) (t : ℕ), 0 ≤ g x t ∧ g x t ≤ 1
  --> lg : ∀ (x : Space), ee ≤ 0.999864 * (LL x / (c0 + UU nt x)) + ∑ t ∈ range nt, kw t * (g x t * UU t x - g x t ^ 2 / 2) - ∑ c ∈ range 7, nz c * cap (Y c) x
  have N : ∀ᵐ x : X, ∀ i j, i≠j → x i≠x j := by
    simp only [ae_all_iff]; intro i j n
    --> i j : Fin 16;  n : i ≠ j  ⊢ ∀ᵐ (a : X), a i ≠ a j
    let L : X →ₗ[ℝ] Space := (LinearMap.proj i : X →ₗ[ℝ] Space)-(LinearMap.proj j : X →ₗ[ℝ] Space)
    have := Measure.addHaar_submodule (volume : Measure X) L.ker fun h => by
      --> h : L.ker = ⊤  ⊢ False
      have m : ev i 0 ∈ L.ker := by rw [h]; /-> ⊢ ev i 0 ∈ ⊤ -/ trivial
      simp [L,ev,n.symm,e3] at m
    --> this : volume ↑L.ker = 0
    filter_upwards [measure_eq_zero_iff_ae_notMem.1 this] with x h
    --> x : X;  h : x ∉ ↑L.ker  ⊢ x i ≠ x j
    simpa [L,sub_eq_zero] using h
  have H := (Has.mul ⟨t.i2,s.2.2.2⟩ Numerics.lower).ale ((Has.sum univ fun i _ => ((ha i).mul 0.499932).add (Has.sum (range 7) fun c _ => (hb c i).mul (nz c/250000))).add (has t.iV)) ?_
  --> H : Numerics.lower * 1 ≤ ∑ i, (0.499932 * a i + ∑ i_1 ∈ range 7, nz i_1 / 250000 * b i_1 i) + ∫ (x : X), V x * f x ^ 2
  · rw [mul_one] at H; rw [t.en,QQ,sum_div]
    --> H : Numerics.lower ≤ ∑ i, (0.499932 * a i + ∑ i_1 ∈ range 7, nz i_1 / 250000 * b i_1 i) + ∫ (x : X), V x * f x ^ 2
    --> ⊢ Numerics.lower ≤ ∑ i, TT f i / 2 + ∫ (x : X), V x * f x ^ 2
    refine H.trans (add_le_add (sum_le_sum fun i _ => ?_) le_rfl)
    --> i : Fin 16;  x✝ : i ∈ univ
    --> ⊢ 0.499932 * a i + ∑ i_1 ∈ range 7, nz i_1 / 250000 * b i_1 i ≤ TT f i / 2
    norm_num [sum_range_succ,nz]; /-> ⊢ 124983 / 250000 * a i + (1 / 50000 * b 0 i + 7 / 250000 * b 1 i + 1 / 250000 * b 2 i + 1 / 250000 * b 3 i + 1 / 250000 * b 4 i + 1 / 250000 * b 5 i + 1 / 250000 * b 6 i) ≤ TT f i / 2 -/ linarith [la i,lb 0 i,lb 1 i,lb 2 i,lb 3 i,lb 4 i,lb 5 i,lb 6 i]
  --> ⊢ ∀ᵐ (x : X), Numerics.lower * f x ^ 2 ≤ ∑ i, (0.499932 * ((fun x => 2 * (LL x / (c0 + UU nt x))) (x i) * f x ^ 2) + ∑ i_1 ∈ range 7, nz i_1 / 250000 * ((fun x => 250000 * (1 / ‖x - Y i_1‖ - cap (Y i_1) x)) (x i) * f x ^ 2)) + V x * f x ^ 2
  filter_upwards [N] with x n
  --> x : X;  n : ∀ (i j : Fin 16), i ≠ j → x i ≠ x j
  --> ⊢ Numerics.lower * f x ^ 2 ≤ ∑ i, (0.499932 * (2 * (LL (x i) / (c0 + UU nt (x i))) * f x ^ 2) + ∑ i_1 ∈ range 7, nz i_1 / 250000 * (250000 * (1 / ‖x i - Y i_1‖ - cap (Y i_1) (x i)) * f x ^ 2)) + V x * f x ^ 2
  have A := sum_le_sum (s:=range nt) fun t h => mul_le_mul_of_nonneg_left (ons F (mem_range.1 h) x fun i => g (x i) t) (F.2.2.1 t (mem_range.1 h)).2.1
  --> A : ∑ i ∈ range nt, kw i * (∑ i_1, (g (x i_1) i * UU i (x i_1) - g (x i_1) i ^ 2 / 2) - selfE i / 2) ≤ ∑ i ∈ range nt, kw i * ∑ i_1, ∑ j < i_1, g (x i_1) i * g (x j) i * Real.exp (-(ka i * ‖x i_1 - x j‖ ^ 2))
  replace A := A.trans (c:=∑ i, ∑ j ∈ Iio i, 1/‖x i-x j‖) (by
    --> ⊢ ∑ i ∈ range nt, kw i * ∑ i_1, ∑ j < i_1, g (x i_1) i * g (x j) i * Real.exp (-(ka i * ‖x i_1 - x j‖ ^ 2)) ≤ ∑ i, ∑ j < i, 1 / ‖x i - x j‖
    simp only [mul_sum]; rw [sum_comm]; refine sum_le_sum fun i _ => ?_
    --> i : Fin 16;  x✝ : i ∈ univ
    --> ⊢ ∑ x_1 ∈ range nt, ∑ i_1 < i, kw x_1 * (g (x i) x_1 * g (x i_1) x_1 * Real.exp (-(ka x_1 * ‖x i - x i_1‖ ^ 2))) ≤ ∑ j < i, 1 / ‖x i - x j‖
    rw [sum_comm]; refine sum_le_sum fun j m => le_trans (sum_le_sum fun t h => ?_) (kern F (norm_sub_pos_iff.2 (n i j (mem_Iio.1 m).ne')))
    --> j : Fin 16;  m : j ∈ Iio i;  t : ℕ;  h : t ∈ range nt
    --> ⊢ kw t * (g (x i) t * g (x j) t * Real.exp (-(ka t * ‖x i - x j‖ ^ 2))) ≤ kw t * Real.exp (-(ka t * ‖x i - x j‖ ^ 2))
    exact mul_le_mul_of_nonneg_left (mul_le_of_le_one_left (Real.exp_pos _).le (mul_le_one₀ (hg _ _).2 (hg _ _).1 (hg _ _).2)) (F.2.2.1 t (mem_range.1 h)).2.1)
  --> A : … ≤ ∑ i, ∑ j < i, 1 / ‖x i - x j‖
  rw [sum_congr rfl fun t _ => mul_sub (kw t) _ _,sum_sub_distrib] at A
  --> A : ∑ x_1 ∈ range nt, kw x_1 * ∑ i, (g (x i) x_1 * UU x_1 (x i) - g (x i) x_1 ^ 2 / 2) - ∑ x ∈ range nt, kw x * (selfE x / 2) ≤ ∑ i, ∑ j < i, 1 / ‖x i - x j‖
  simp only [mul_sum,← mul_div_assoc,← sum_div] at A
  --> A : ∑ x_1 ∈ range nt, ∑ i, kw x_1 * … - (∑ i ∈ range nt, kw i * selfE i) / 2 ≤ ∑ i, ∑ j < i, 1 / ‖x i - x j‖
  rw [sum_comm] at A
  --> A : ∑ y, ∑ x_1 ∈ range nt, kw x_1 * (g (x y) x_1 * UU x_1 (x y) - g (x y) x_1 ^ 2 / 2) - … ≤ ∑ i, ∑ j < i, 1 / ‖x i - x j‖
  have B := sum_le_sum (s:=univ) fun i _ => lg (x i)
  --> B : ∑ i, ee ≤ ∑ i, (0.999864 * (LL (x i) / (c0 + UU nt (x i))) + ∑ t ∈ range nt, kw t * (g (x i) t * UU t (x i) - g (x i) t ^ 2 / 2) - ∑ c ∈ range 7, nz c * cap (Y c) (x i))
  rw [sum_sub_distrib,sum_add_distrib,sum_const,card_univ,Fintype.card_fin,nsmul_eq_mul,Nat.cast_ofNat] at B
  --> B : 16 * ee ≤ ∑ x_1, 0.999864 * (LL (x x_1) / (c0 + UU nt (x x_1))) + ∑ x_1, ∑ t ∈ range nt, kw t * (g (x x_1) t * UU t (x x_1) - g (x x_1) t ^ 2 / 2) - ∑ x_1, ∑ c ∈ range 7, nz c * cap (Y c) (x x_1)
  have C : Numerics.lower ≤ (∑ i, (0.999864*(LL (x i)/(c0+UU nt (x i)))+((∑ c ∈ range 7, nz c*(1/‖x i-Y c‖))-∑ c ∈ range 7, nz c*cap (Y c) (x i))))+V x := by
    simp only [V,Numerics.lower,sum_add_distrib,sum_sub_distrib]; /-> ⊢ 16 * ee - (∑ t ∈ range nt, kw t * selfE t) / 2 + en ≤ ∑ x_1, 0.999864 * (LL (x x_1) / (c0 + UU nt (x x_1))) + (∑ x_1, ∑ c ∈ range 7, nz c * (1 / ‖x x_1 - Y c‖) - ∑ x_1, ∑ c ∈ range 7, nz c * cap (Y c) (x x_1)) + (∑ x_1, ∑ j < x_1, 1 / ‖x x_1 - x j‖ - ∑ x_1, ∑ c ∈ range 7, nz c * (1 / ‖x x_1 - Y c‖) + en) -/ linarith
  refine (mul_le_mul_of_nonneg_right C (sq_nonneg _)).trans_eq ?_
  --> ⊢ (∑ i, (0.999864 * (LL (x i) / (c0 + UU nt (x i))) + (∑ c ∈ range 7, nz c * (1 / ‖x i - Y c‖) - ∑ c ∈ range 7, nz c * cap (Y c) (x i))) + V x) * f x ^ 2 = …
  rw [add_mul,sum_mul]; refine congrArg₂ _ (sum_congr rfl fun i _ => ?_) rfl
  --> i : Fin 16;  x✝ : i ∈ univ  ⊢ … * f x ^ 2 = … + …
  simp only [sum_range_succ,sum_range_zero]; ring
lemma both (F : Facts) : Numerics.lower≤quantity ∧ quantity≤Numerics.upper := by
  have U (E) (H : ∀ f, particles.IsState f → E≤particles.energy f) := upp (fun _ t => btest H t) F.1 F.2.1
  --> U : ∀ (E : ℝ), (∀ (f : (Fin 16 → Space) → ℝ), particles.IsState f → E ≤ particles.energy f) → E ≤ Numerics.upper
  have L : ∀ e ∈ particles.energy '' {f | particles.IsState f}, Numerics.lower≤e := by rintro _ ⟨f,h,rfl⟩; /-> f : (Fin 16 → Space) → ℝ;  h : f ∈ {f | particles.IsState f}  ⊢ Numerics.lower ≤ particles.energy f -/ exact low F f h
  refine ⟨le_csInf ?_ L,U _ fun f h => csInf_le ⟨_,L⟩ ⟨f,h,rfl⟩⟩
  --> ⊢ (particles.energy '' {ψ | particles.IsState ψ}).Nonempty
  by_contra n
  --> n : ¬(particles.energy '' {ψ | particles.IsState ψ}).Nonempty  ⊢ False
  linarith [U (Numerics.upper+1) fun f h => (n ⟨_,f,h,rfl⟩).elim]
theorem main : Facts → Claim (-175.51473) ∧ ¬Claim (-135.54214) := by
  intro F
  --> F : Facts
  obtain ⟨a,b⟩ := both F
  --> a : Numerics.lower ≤ quantity;  b : quantity ≤ Numerics.upper
  obtain ⟨-,-,-,-,-,-,-,-,-,-,-,⟨c,d⟩,-⟩ := F
  --> c : -175.51473 ≤ Numerics.lower;  d : Numerics.upper < -135.54214
  exact ⟨c.trans a,not_le.2 (b.trans_lt d)⟩
```
